# Energy of a chain of 5 units of nylon 6 (C₃₀H₅₇N₅O₅): bounds proved in Lean

## Problem

I want rigorous lower and upper bounds on the ground-state energy of a chain of 5 units of nylon 6 (C₃₀H₅₇N₅O₅), in hartree. It has 312 electrons, whose total spin is free. The Hamiltonian is the nonrelativistic Coulomb one, with fixed point nuclei, and the energy includes their repulsion. The Lean file below gives their positions in bohr.

## Result

The exact value is between -2609.218 and -1769.036. The bounds differ by 32% of the size of the lower one.

## The claim in Lean 4

```lean
import Mathlib

open MeasureTheory

abbrev Space := EuclideanSpace ℝ (Fin 3)

/-- `N` quantum particles: their masses, their potential energy, and a condition on their wave function. -/
structure Particles (N : ℕ) where
  mass : Fin N → ℝ
  potential : (Fin N → Space) → ℝ
  Allowed : ((Fin N → Space) → ℝ) → Prop

def Particles.IsState {N : ℕ} (S : Particles N) (ψ : (Fin N → Space) → ℝ) : Prop :=
  ContDiff ℝ (⊤ : ℕ∞) ψ ∧ HasCompactSupport ψ ∧ S.Allowed ψ ∧ ∫ x, ψ x ^ 2 = 1

noncomputable def kinetic {N : ℕ} (mass : Fin N → ℝ) (ψ : (Fin N → Space) → ℝ)
    (x : Fin N → Space) : ℝ :=
  ∑ i, ∑ k, fderiv ℝ ψ x (Pi.single i (EuclideanSpace.single k 1)) ^ 2 / (2 * mass i)

noncomputable def Particles.energy {N : ℕ} (S : Particles N) (ψ : (Fin N → Space) → ℝ) : ℝ :=
  ∫ x, (kinetic S.mass ψ x + S.potential x * ψ x ^ 2)

noncomputable def Particles.groundEnergy {N : ℕ} (S : Particles N) : ℝ :=
  sInf (S.energy '' {ψ | S.IsState ψ})

/-- The Pauli principle for electrons, of which the first `up` have spin up and the rest spin down. -/
def Pauli {N : ℕ} (up : ℕ) (ψ : (Fin N → Space) → ℝ) : Prop :=
  ∀ i j : Fin N, i ≠ j → (i.val < up ↔ j.val < up) → ∀ x, ψ (x ∘ Equiv.swap i j) = -ψ x

/-- The Coulomb energy of electrons at `x`, among nuclei given as (charge, position). -/
noncomputable def coulomb {N : ℕ} (nuclei : List (ℝ × Space)) (x : Fin N → Space) : ℝ :=
  ∑ i, ((∑ j ∈ Finset.Iio i, 1 / ‖x i - x j‖) - (nuclei.map fun n => n.1 / ‖x i - n.2‖).sum)

/-- The Coulomb repulsion of the nuclei, with each pair counted once. -/
noncomputable def nuclearRepulsion : List (ℝ × Space) → ℝ
  | [] => 0
  | n :: rest => (rest.map fun m => n.1 * m.1 / ‖n.2 - m.2‖).sum + nuclearRepulsion rest

/-- `N` electrons, `up` of them with spin up, among fixed nuclei. -/
noncomputable def molecule (N up : ℕ) (nuclei : List (ℝ × Space)) : Particles N where
  mass _ := 1
  potential x := coulomb nuclei x + nuclearRepulsion nuclei
  Allowed := Pauli up

/-- The same particles, with a further condition on their wave function. -/
def Particles.restrict {N : ℕ} (S : Particles N) (P : ((Fin N → Space) → ℝ) → Prop) : Particles N :=
  { S with Allowed := fun ψ => S.Allowed ψ ∧ P ψ }

/-- The same particles, with `V` added to their potential energy. -/
def Particles.perturb {N : ℕ} (S : Particles N) (V : (Fin N → Space) → ℝ) : Particles N :=
  { S with potential := fun x => S.potential x + V x }

/-- The energy levels, by the min-max principle. They are counted from 0, with multiplicity. -/
noncomputable def Particles.level {N : ℕ} (S : Particles N) (k : ℕ) : ℝ :=
  sInf {E | ∃ ψ : Fin (k + 1) → (Fin N → Space) → ℝ, ∀ c : Fin (k + 1) → ℝ, ∑ a, c a ^ 2 = 1 →
    S.IsState (∑ a, c a • ψ a) ∧ S.energy (∑ a, c a • ψ a) ≤ E}

noncomputable def mean {N : ℕ} (f ψ : (Fin N → Space) → ℝ) : ℝ :=
  ∫ x, f x * ψ x ^ 2

/-- The value of `A` in the ground state, or its least value if there are several: the lower limit of
`A ψ` as the energy of `ψ` tends to the lowest. -/
noncomputable def Particles.groundValue {N : ℕ} (S : Particles N) (A : ((Fin N → Space) → ℝ) → ℝ) : ℝ :=
  sSup {a | ∃ ε > 0, ∀ ψ, S.IsState ψ → S.energy ψ ≤ S.groundEnergy + ε → a ≤ A ψ}

noncomputable def nuclei : List (ℝ × Space) :=
  [(7, !₂[-0.998, 6.65, -30.073]), (6, !₂[-0.517, 5.96, -27.448]), (6, !₂[-0.467, 3.087, -27.163]),
   (6, !₂[0.263, 2.207, -24.502]), (6, !₂[-1.64, 2.994, -22.465]), (6, !₂[-0.995, 1.878, -19.878]),
   (6, !₂[-1.627, -0.913, -19.646]), (8, !₂[-2.8, -2.106, -21.246]), (7, !₂[-0.789, -1.95, -17.399]),
   (6, !₂[-0.997, -4.645, -16.952]), (6, !₂[-0.873, -5.315, -14.146]), (6, !₂[1.728, -4.807, -12.981]),
   (6, !₂[1.998, -5.839, -10.291]), (6, !₂[0.226, -4.578, -8.39]), (6, !₂[0.711, -5.466, -5.705]),
   (8, !₂[2.344, -7.005, -5.134]), (7, !₂[-0.885, -4.35, -3.974]), (6, !₂[-0.729, -4.897, -1.296]),
   (6, !₂[1.376, -3.387, -0.019]), (6, !₂[1.413, -3.862, 2.831]), (6, !₂[3.681, -2.674, 4.188]),
   … (24 more lines like those above)
   (1, !₂[-3.981, -3.735, 23.877]), (1, !₂[1.467, -2.102, 25.032]), (1, !₂[-1.31, -0.646, 26.225]),
   (1, !₂[0.584, -3.532, 29.46])]

noncomputable def quantity : ℝ :=
  (molecule 312 156 nuclei).groundEnergy

def Claim (bound : ℝ) : Prop :=
  bound ≤ quantity
```

## Numerical facts

These assertions were checked in ball arithmetic. The proof assumes them, as the proposition `Facts` about exact real numbers, with their definitions in the namespace `Numerics`. A body of `...` stands for an array in the certificate.

```python
# Left out here: 63 repetitive lines, which define qm_gauss_derivative, qm_gauss_coefficient, qm_boys_down, qm_hermite_coulomb, qm_expansion, qm_product, qm_overlap, qm_slopes, qm_triple.

def nz(a: Nat) -> Real:
    return ((((((real(7) if a < 1 else (real(6) if a < 2 else real(6))) if a < 3 else (real(6) if a < 4 else (real(6) if a < 5 else real(6)))) if a < 6 else ((real(6) if a < 7 else (real(8) if a < 8 else real(7))) if a < 9 else (real(6) if a < 10 else (real(6) if a < 11 else real(6))))) if a < 12 else (((real(6) if a < 13 else (real(6) if a < 14 else real(6))) if a < 15 else (real(8) if a < 16 else (real(7) if a < 17 else real(6)))) if a < 18 else ((real(6) if a < 19 else (real(6) if a < 20 else real(6))) if a < 21 else (real(6) if a < 22 else (real(6) if a < 23 else real(8)))))) if a < 24 else ((((real(7) if a < 25 else (real(6) if a < 26 else real(6))) if a < 27 else (real(6) if a < 28 else (real(6) if a < 29 else real(6)))) if a < 30 else ((real(6) if a < 31 else (real(8) if a < 32 else real(7))) if a < 33 else (real(6) if a < 34 else (real(6) if a < 35 else real(6))))) if a < 36 else (((real(6) if a < 37 else (real(6) if a < 38 else real(6))) if a < 39 else (real(8) if a < 40 else (real(1) if a < 41 else real(1)))) if a < 42 else ((real(1) if a < 43 else (real(1) if a < 44 else real(1))) if a < 45 else (real(1) if a < 46 else (real(1) if a < 47 else real(1))))))) if a < 48 else (((((real(1) if a < 49 else (real(1) if a < 50 else real(1))) if a < 51 else (real(1) if a < 52 else (real(1) if a < 53 else real(1)))) if a < 54 else ((real(1) if a < 55 else (real(1) if a < 56 else real(1))) if a < 57 else (real(1) if a < 58 else (real(1) if a < 59 else real(1))))) if a < 60 else (((real(1) if a < 61 else (real(1) if a < 62 else real(1))) if a < 63 else (real(1) if a < 64 else (real(1) if a < 65 else real(1)))) if a < 66 else ((real(1) if a < 67 else (real(1) if a < 68 else real(1))) if a < 69 else (real(1) if a < 70 else (real(1) if a < 71 else real(1)))))) if a < 72 else ((((real(1) if a < 73 else (real(1) if a < 74 else real(1))) if a < 75 else (real(1) if a < 76 else (real(1) if a < 77 else real(1)))) if a < 78 else ((real(1) if a < 79 else (real(1) if a < 80 else real(1))) if a < 81 else (real(1) if a < 82 else (real(1) if a < 83 else real(1))))) if a < 84 else (((real(1) if a < 85 else (real(1) if a < 86 else real(1))) if a < 87 else (real(1) if a < 88 else (real(1) if a < 89 else real(1)))) if a < 90 else ((real(1) if a < 91 else (real(1) if a < 92 else real(1))) if a < 93 else ((real(1) if a < 94 else real(1)) if a < 95 else (real(1) if a < 96 else real(1))))))))
def nx(a: Nat, k: Nat) -> Real:
    return (((((((real(-0.998) if k == 0 else real(6.65) if k == 1 else real(-30.073)) if a < 1 else ((real(-0.517) if k == 0 else real(5.96) if k == 1 else real(-27.448)) if a < 2 else (real(-0.467) if k == 0 else real(3.087) if k == 1 else real(-27.163)))) if a < 3 else ((real(0.263) if k == 0 else real(2.207) if k == 1 else real(-24.502)) if a < 4 else ((real(-1.64) if k == 0 else real(2.994) if k == 1 else real(-22.465)) if a < 5 else (real(-0.995) if k == 0 else real(1.878) if k == 1 else real(-19.878))))) if a < 6 else (((real(-1.627) if k == 0 else real(-0.913) if k == 1 else real(-19.6 … (7809 more characters)
def ni(a: Nat, k: Nat) -> Nat:
    return (((((((129076 if k == 0 else 144372 if k == 1 else 70926) if a < 1 else ((130038 if k == 0 else 142992 if k == 1 else 76176) if a < 2 else (130138 if k == 0 else 137246 if k == 1 else 76746))) if a < 3 else ((131598 if k == 0 else 135486 if k == 1 else 82068) if a < 4 else ((127792 if k == 0 else 137060 if k == 1 else 86142) if a < 5 else (129082 if k == 0 else 134828 if k == 1 else 91316)))) if a < 6 else (((127818 if k == 0 else 129246 if k == 1 else 91780) if a < 7 else ((125472 if k == 0 else 126860 if k == 1 else 88580) if a < 8 else (129494 if k == 0 else 127172 if k == 1 else … (6150 more characters)
# Left out here: 2 repetitive lines, which define nt.

def zt(a: Nat) -> Real:
    return ((real(1) if a < 1 else (real(6) if a < 2 else real(6))) if a < 3 else (real(7) if a < 4 else (real(8) if a < 5 else real(1))))
def enn(n: Nat) -> Real:
    return sum(sum(nz(a)*nz(b)/sqrt(sum((nx(a,k)-nx(b,k))**2 for k in range(3))) for b in range(a)) for a in range(n))
def ca(t: Nat, j: Nat) -> Real: ...
def cz(t: Nat, j: Nat) -> Real: ...
def cl(t: Nat, j: Nat) -> Real: ...
def cn(t: Nat, j: Nat) -> Nat: ...
def vv(t: Nat) -> Real: ...
def ty(t: Nat) -> Nat: ...
def sqa(t: Nat) -> Nat: ...
def sqb(t: Nat) -> Nat: ...
def sof(m: Real, r: Real) -> Real:
    return 2*m/sqrt(pi)*boys(0,m**2*r**2)
def mu(t: Nat) -> Real:
    return 1/sqrt(vv(6)+vv(t))
def ww(t: Nat, j: Nat, r: Real) -> Real:
    return cl(t,j)*exp(-ca(t,j)*r**2)
def lev(z: Real, n: Nat) -> Real:
    return -(z/(real(n)+1))**2/2
def c0(t: Nat, j: Nat) -> Real:
    return 3*ca(t,j)/2-lev(cz(t,j),cn(t,j))
def kk(t: Nat, r: Real) -> Real:
    return sum(ww(t,j,r) for j in range(10))
def nu(t: Nat, r: Real) -> Real:
    return zt(t)-sum(ww(t,j,r)*cz(t,j) for j in range(10))
def rest(t: Nat, l: Real, h: Real) -> Real:
    return sum(ww(t,j,l)*c0(t,j)-ww(t,j,h)*(ca(t,j)**2*l**2/2) for j in range(10))-zt(t)*sof(mu(t),h)
def pt(i: Nat) -> Real:
    return real(i)*7/64000
def bn(m: Nat, t: Nat, i: Nat) -> Real:
    return kk(t,pt(i)) if m == 0 else (nu(t,pt(i+1))/pt(i+1) if i == 0 else max(nu(t,pt(i+1))/pt(i+1),nu(t,pt(i+1))/pt(i)))+rest(t,pt(i),pt(i+1))
@table(28101,2,6)
def b4(i: Nat, m: Nat, t: Nat) -> Real:
    return max(max(bn(m,t,4*i),bn(m,t,4*i+1)),max(bn(m,t,4*i+2),bn(m,t,4*i+3)))
@table(15,28100,2,6)
def tb(k: Nat, i: Nat, m: Nat, t: Nat) -> Real:
    return max(b4(i,m,t),b4(i+1,m,t)) if k == 0 else max(tb(k-1,i,m,t),tb(k-1,i+2**(k-1),m,t) if i+2**(k-1) < 28100 else real(1)/1000000)
@table(97,3)
def nj(a: Nat, k: Nat) -> Nat:
    return ni(a,k)
def df(a: Nat, b: Nat) -> Nat:
    return ((a-b)+(b-a))**2
def fixs(d: Nat, g: Nat) -> Nat:
    return g+1 if (g+1)**2 <= d else g
def isq(d: Nat) -> Nat:
    return sqa(d) if d < 1048576 else fixs(d,sqb(d//1024))
#(m,t,k,d,s) tb(k+2,s-2*2**k,m,t) if 49*s**2 <= 64*d and 64*d <= 49*(s+1)**2 and s-2*2**k < 28100 else real(0)
#(d,s) s**2 <= d and d < (s+1)**2
def atm(m: Nat, a: Nat, k: Nat, p: Nat, d: Nat) -> Real:
    return real(1)/1000000 if (24000+p)**2 <= d else tb(k+2,isq(64*d//49)-p,m,nt(a))
def cap(m: Nat) -> Real:
    return real(1) if m == 0 else real(0.879)
def tot(m: Nat, k: Nat, p: Nat, x: Nat, y: Nat, z: Nat) -> Real:
    return sum(atm(m,a,k,p,df(x,nj(a,0))+df(y,nj(a,1))+df(z,nj(a,2))) for a in range(97))
def cube(k: Nat, m: Nat, x: Nat, y: Nat, z: Nat) -> Nat:
    return 0 if k < 12 and tot(m,k,2*2**k,x+2**k,y+2**k,z+2**k) < cap(m) else 1 if k == 0 else sum(sum(sum(cube(k-1,m,x+a*2**k,y+b*2**k,z+c*2**k) for c in range(2)) for b in range(2)) for a in range(2))
def cost(t: Nat, j: Nat) -> Real:
    return sum(sum(sum(cl(t,j)*(lev(cz(t,j),cn(t,j))-lev(cz(t,j),i+l)) for i in range(cn(t,j)-l)) for k in range(2*l+1)) for l in range(cn(t,j)))
def cloud(n: Nat) -> Real:
    return sum(sum(nz(a)*sof(1/sqrt(vv(nt(a))+vv(nt(b))),real(0) if a == b else sqrt(sum((nx(a,k)-nx(b,k))**2 for k in range(3))))*nz(b) for b in range(n)) for a in range(n))
def shift(n: Nat) -> Real:
    return enn(n)-cloud(n)/2-312*(1/sqrt(2*pi*vv(6)))
def low(n: Nat) -> Real:
    return shift(n)-312*cap(1)-2*sum(sum(cost(nt(a),j) for j in range(10)) for a in range(n))
assert all(vv(t) > 0 for t in range(7))
assert all(all(ca(t,j) > 0 and cz(t,j) > 0 and cl(t,j) >= 0 and c0(t,j) >= 0 and c0(t,j) <= ca(t,j)**2*72 for j in range(10)) for t in range(6))
assert all(zt(t) >= 0 and nu(t,pt(1)) <= 0 and kk(t,12) <= real(1)/1000000 and zt(t)*(1-erf(mu(t)*12)) <= real(1)/1000000 for t in range(6))
assert all(sqa(d)**2 <= d and d < (sqa(d)+1)**2 and sqb(d)**2 <= 1024*d and (d < 1024 or 1024*d+1024 <= (sqb(d)+2)**2) for d in range(1048576))

bits = 128
def cell(m: Nat, i: Nat) -> Nat:
    return cube(11,m,i//4096*4096,i//64%64*4096,i%64*4096)
assert all(cell(0,i) == 0 and cell(1,i) == 0 for i in range(262144))

bits = 128
def ba(p: Nat) -> Real: ...
def bx(p: Nat, k: Nat) -> Real: ...
def cc(i: Nat, p: Nat) -> Real: ...
@table(286,286)
def ss(p: Nat, q: Nat) -> Real:
    return prod(qm_overlap(ba(p),bx(p,k),0,ba(q),bx(q,k),0) for k in range(3))
@table(156,286)
def sc(i: Nat, p: Nat) -> Real:
    return sum(ss(p,q)*cc(i,q) for q in range(286))
@table(156,156)
def gw(i: Nat, j: Nat) -> Real:
    return sum(cc(j,p)*sc(i,p) for p in range(286))-sum(gw(k,j)*gw(k,i)/gw(k,k) for k in range(i))
@table(156,286)
def gu(i: Nat, p: Nat) -> Real:
    return (cc(i,p)-sum(gw(k,i)/sqrt(gw(k,k))*gu(k,p) for k in range(i)))/sqrt(gw(i,i))
@table(286,286)
def pp(p: Nat, q: Nat) -> Real:
    return sum(gu(i,p)*gu(i,q) for i in range(156))
@table(286,286,3)
def pc(p: Nat, q: Nat, k: Nat) -> Real:
    return (ba(p)*bx(p,k)+ba(q)*bx(q,k))/(ba(p)+ba(q))
@table(286,286)
def pk(p: Nat, q: Nat) -> Real:
    return prod(qm_product(ba(p),bx(p,k),0,ba(q),bx(q,k),0,0) for k in range(3))/(ba(p)+ba(q))
@table(286,286)
def pl(p: Nat, q: Nat) -> Real:
    return 2*pi**2*sqrt(pi/(ba(p)+ba(q)))
def hh(p: Nat, q: Nat) -> Real:
    return sum(prod(qm_slopes(ba(p),bx(p,j),0,ba(q),bx(q,j),0) if j == k else qm_overlap(ba(p),bx(p,j),0,ba(q),bx(q,j),0) for j in range(3))/2 for k in range(3))-sum(nz(a)*(2*pi*pk(p,q)*boys(0,(ba(p)+ba(q))*sum((pc(p,q,k)-nx(a,k))**2 for k in range(3)))) for a in range(97))
def gg(p: Nat, q: Nat, r: Nat, s: Nat) -> Real:
    return 2*pi**2*sqrt(pi/(ba(p)+ba(q)+(ba(r)+ba(s))))*boys(0,(ba(p)+ba(q))*(ba(r)+ba(s))/(ba(p)+ba(q)+(ba(r)+ba(s)))*sum((pc(p,q,k)-pc(r,s,k))**2 for k in range(3)))
def qt(p: Nat, q: Nat, r: Nat, s: Nat) -> Real:
    x = (2*pp(p,q)*pp(r,s)-pp(p,s)*pp(q,r))*pk(p,q)*pk(r,s)
    y = abs(x)*pl(p,q)
    return y if y*10000000 < 1 else x*gg(p,q,r,s)
@table(286,286)
def e1(p: Nat, r: Nat) -> Real:
    return sum(abs(pp(p,s))*abs(pk(r,s)) for s in range(286))
def prs(p: Nat, q: Nat) -> Real:
    y = sum((2*abs(pp(p,q))*e1(r,r)+abs(pp(q,r))*e1(p,r))*(abs(pk(p,q))*pl(p,q)) for r in range(286))
    return y if y*10000 < 1 else sum(sum(qt(p,q,r,s) for s in range(286)) for r in range(286))
def upp(n: Nat) -> Real:
    return enn(97)+sum(sum((pp(p,q)+pp(p,q))*hh(p,q) for q in range(n)) for p in range(n))+sum(sum(prs(p,q) for q in range(n)) for p in range(n))
assert all(ba(p) > 0 for p in range(286))
assert all(gw(i,i) > 0 for i in range(156))
assert show(upp(286)) < -1769.036

assert -2609.218 <= show(low(97))
```

The certificate's arrays, by value or by size: ca: 6 × 10; cz: 6 × 10; cl: 6 × 10; cn: 6 × 10; vv: 7; ty: 97; sqa: 1048576; sqb: 1048576; ba: 286; bx: 286 × 3; cc: 156 × 286.

The calls to `show` printed:

```text
[-1769.036601927294124032741 +/- 8.04e-23]
[-2609.217272016873277591020 +/- 2.32e-22]
```

## Proof

Comments that start with `-->` or `/->` are Lean's own output: what is new in the first goal and its hypotheses before the next tactic, apart from very long entries. In them, … is a subterm that hasn't changed since that goal or hypothesis was last shown.

```lean
-- Left out here: 1348 repetitive declarations (Config, unit, unitOf, …, Facts).
section
open MeasureTheory QM Numerics Finset Real
noncomputable section
def pos (a:ℕ) : Space := !₂[nx a 0,nx a 1,nx a 2]
lemma nuc : nuclei=nucleiOf 97 nz nx := by rfl
lemma ntl : ∀a<97,nt a<6 := by decide +kernel
lemma nzt (a) (h:a<97) : nz a=zt (nt a) := by interval_cases a <;> rfl
set_option maxHeartbeats 4000000 in
lemma njx (a) (h:a<97) (k:Fin 3) : (nj a k:ℝ)=2000*pos a k+131072 := by
  have : pos a k=nx a k := by fin_cases k <;> rfl
  rw [this]
  --> ⊢ ↑(nj a ↑k) = 2000 * nx a ↑k + 131072
  interval_cases a <;> simp only [nj,ni,nx,Nat.reduceLT,↓reduceIte] <;> split_ifs <;> norm_num
lemma njb : ∀a<97,∀k<3,30000≤nj a k ∧ nj a k≤230000 := by decide +kernel
lemma nsq (x:Space) : ‖x‖^2=x 0^2+x 1^2+x 2^2 := by simp [EuclideanSpace.norm_sq_eq,Fin.sum_univ_three]
lemma ennE : nuclearRepulsion (nucleiOf 97 nz nx)=enn 97 := nuclearRepulsion_nucleiOf
end
end

-- Module R
section
open MeasureTheory QM Numerics Finset Real
noncomputable section
def rad (m t:ℕ) (r:ℝ) := if m=0 then kk t r else nu t r/r+rest t r r
lemma sofE (m r) : sof m r=softCoulomb m r := (softCoulomb_eq_boys m r).symm
lemma vpos (h:D.Facts) (t) (ht:t<7) : 0<vv t := by
  obtain ⟨a,_⟩:=h;/-> a : ∀ t < 7, vv t > 0;  right✝ : (∀ t < 6, ∀ j < 10, ca t j > 0 ∧ cz t j > 0 ∧ cl t j ≥ 0 ∧ c0 t j ≥ 0 ∧ c0 t j ≤ ca t j ^ 2 * 72) ∧ (∀ t < 6, zt t ≥ 0 ∧ nu t (pt 1) ≤ 0 ∧ kk t 12 ≤ 1 / 1000000 ∧ zt t * (1 - erf (mu t * 12)) ≤ 1 / 1000000) ∧ (∀ d < 1048576, sqa d ^ 2 ≤ d ∧ d < (sqa d + 1) ^ 2 ∧ sqb d ^ 2 ≤ 1024 * d ∧ (d < 1024 ∨ 1024 * d + 1024 ≤ (sqb d + 2) ^ 2)) ∧ True -/ exact a t (by simpa using ht)
lemma col (h:D.Facts) {t j} (ht:t<6) (hj:j∈range 10) : 0<ca t j∧0<cz t j∧0 ≤ cl t j∧0 ≤ c0 t j∧c0 t j ≤ ca t j^2*72 := h.2.1 t (by simpa using ht) j (by simpa using hj)
lemma mup (t) : 0 ≤ mu t := by unfold mu;/-> ⊢ 0 ≤ 1 / √(vv 6 + vv t) -/ positivity
lemma wmono (h:D.Facts) {t j} (ht:t<6) (hj:j∈range 10) {l r:ℝ} (a:0 ≤ l) (b:l ≤ r) : 0 ≤ ww t j r ∧ ww t j r ≤ ww t j l := by
  obtain ⟨_,_,_,_⟩:=col h ht hj
  --> left✝² : 0 < ca t j;  left✝¹ : 0 < cz t j;  left✝ : 0 ≤ cl t j
  --> right✝ : 0 ≤ c0 t j ∧ c0 t j ≤ ca t j ^ 2 * 72
  simp only [ww,neg_mul];/-> ⊢ 0 ≤ cl t j * rexp (-(ca t j * r ^ 2)) ∧ cl t j * rexp (-(ca t j * r ^ 2)) ≤ cl t j * rexp (-(ca t j * l ^ 2)) -/ exact ⟨by positivity,by gcongr⟩
lemma far (h:D.Facts) (m) {t} (ht:t<6) {r:ℝ} (hr:12 ≤ r) : rad m t r ≤ 1/1000000 := by
  obtain ⟨z,_,k,e⟩:=h.2.2.1 t (by simpa using ht)
  --> z : zt t ≥ 0;  left✝ : nu t (pt 1) ≤ 0;  k : kk t 12 ≤ 1 / 1000000
  --> e : zt t * (1 - erf (mu t * 12)) ≤ 1 / 1000000
  have r0:0<r:=by linarith
  unfold rad;split_ifs
  --> h✝ : m = 0  ⊢ kk t r ≤ 1 / 1000000
  · exact le_trans (sum_le_sum fun j hj=>(wmono h ht hj (by norm_num) hr).2) k
  --> h✝ : ¬m = 0  ⊢ nu t r / r + rest t r r ≤ 1 / 1000000
  have m:=mup t
  --> h✝ : ¬m✝ = 0;  m : 0 ≤ mu t
  have E: erf (mu t*12) ≤ erf (mu t*r) := by
    unfold erf
    refine mul_le_mul_of_nonneg_left ?_ (by positivity)
    --> ⊢ ∫ (t : ℝ) in 0..mu t * 12, rexp (-t ^ 2) ≤ ∫ (t : ℝ) in 0..mu t * r, rexp (-t ^ 2)
    exact intervalIntegral.integral_mono_interval le_rfl (by positivity) (by gcongr) (.of_forall fun _=>(exp_pos _).le) (Continuous.intervalIntegrable (by fun_prop) _ _)
  have A:nu t r/r ≤ zt t/r := by
    gcongr;/-> ⊢ nu t r ≤ zt t -/ exact sub_le_self _ (sum_nonneg fun j hj=>mul_nonneg (wmono h ht hj r0.le le_rfl).1 (col h ht hj).2.1.le)
  have B:∑j∈range 10,(ww t j r*c0 t j-ww t j r*(ca t j^2*r^2/2)) ≤ 0 := sum_nonpos fun j hj=>sub_nonpos.2 (mul_le_mul_of_nonneg_left (by
    --> j : ℕ;  hj : j ∈ range 10  ⊢ c0 t j ≤ ca t j ^ 2 * r ^ 2 / 2
    have :144 ≤ r^2:=by nlinarith
    nlinarith [(col h ht hj).2.2.2.2,sq_nonneg (ca t j)]) (wmono h ht hj r0.le le_rfl).1)
  have C:zt t/r-zt t*(erf (mu t*r)/r) ≤ 1/1000000 := by
    rw [←mul_div_assoc,←sub_div,div_le_iff₀ r0];/-> ⊢ zt t - zt t * erf (mu t * r) ≤ 1 / 1000000 * r -/ nlinarith
  rw [rest,sofE,softCoulomb_eq_erf _ r0.ne'];/-> ⊢ nu t r / r + (∑ j ∈ range 10, (ww t j r * c0 t j - ww t j r * (ca t j ^ 2 * r ^ 2 / 2)) - zt t * (erf (mu t * r) / r)) ≤ 1 / 1000000 -/ linarith
lemma bnb (h:D.Facts) (m) {t} (ht:t<6) {r:ℝ} (r0:0<r) (i) (a:pt i ≤ r) (b:r ≤ pt (i+1)) : rad m t r ≤ bn m t i := by
  obtain ⟨z,n,_⟩:=h.2.2.1 t (by simpa using ht)
  --> z : zt t ≥ 0;  n : nu t (pt 1) ≤ 0
  --> right✝ : kk t 12 ≤ 1 / 1000000 ∧ zt t * (1 - erf (mu t * 12)) ≤ 1 / 1000000
  have p:0 ≤ pt i:=by unfold pt;/-> ⊢ 0 ≤ ↑i * 7 / 64000 -/ positivity
  unfold rad bn
  --> ⊢ (if m = 0 then kk t r else nu t r / r + rest t r r) ≤ if m = 0 then kk t (pt i) else (if i = 0 then nu t (pt (i + 1)) / pt (i + 1) else max (nu t (pt (i + 1)) / pt (i + 1)) (nu t (pt (i + 1)) / pt i)) + rest t (pt i) (pt (i + 1))
  by_cases M:m=0 <;> simp only [M,↓reduceIte]
  --> M : m = 0  ⊢ kk t r ≤ kk t (pt i)
  · exact sum_le_sum fun j hj=>(wmono h ht hj p a).2
  --> M : ¬m = 0  ⊢ nu t r / r + rest t r r ≤ …
  apply add_le_add
  --> ⊢ nu t r / r ≤ if i = 0 then nu t (pt (i + 1)) / pt (i + 1) else …
  · have A:nu t r ≤ nu t (pt (i+1)):=sub_le_sub_left (sum_le_sum fun j hj=>mul_le_mul_of_nonneg_right (wmono h ht hj r0.le b).2 (col h ht hj).2.1.le) _
    refine (div_le_div_of_nonneg_right A r0.le).trans ?_
    --> ⊢ nu t (pt (i + 1)) / r ≤ …
    have N (x:ℝ) (hx:x ≤ 0):x/r ≤ x/pt (i+1):=by rw [div_le_div_iff₀ r0 (r0.trans_le b)];/-> ⊢ x * pt (i + 1) ≤ x * r -/ nlinarith
    split_ifs with I
    --> I : i = 0  ⊢ nu t (pt (i + 1)) / r ≤ nu t (pt (i + 1)) / pt (i + 1)
    · subst I;/-> a : pt 0 ≤ r;  b : r ≤ pt (0 + 1);  p : 0 ≤ pt 0;  A : nu t r ≤ nu t (pt (0 + 1));  N : ∀ x ≤ 0, x / r ≤ x / pt (0 + 1)  ⊢ nu t (pt (0 + 1)) / r ≤ nu t (pt (0 + 1)) / pt (0 + 1) -/ exact N _ n
    --> I : ¬i = 0  ⊢ nu t (pt (i + 1)) / r ≤ max (nu t (pt (i + 1)) / pt (i + 1)) (nu t (pt (i + 1)) / pt i)
    rcases le_total (nu t (pt (i+1))) 0 with c|c
    --> c : nu t (pt (i + 1)) ≤ 0
    · exact le_max_of_le_left (N _ c)
    --> c : 0 ≤ nu t (pt (i + 1))
    · exact le_max_of_le_right (div_le_div_of_nonneg_left c (by unfold pt;positivity) a)
  --> ⊢ rest t r r ≤ rest t (pt i) (pt (i + 1))
  refine sub_le_sub (sum_le_sum fun j hj=>sub_le_sub ?_ ?_) (mul_le_mul_of_nonneg_left ?_ z)
  --> j : ℕ;  hj : j ∈ range 10  ⊢ ww t j r * c0 t j ≤ ww t j (pt i) * c0 t j
  · exact mul_le_mul_of_nonneg_right (wmono h ht hj p a).2 (col h ht hj).2.2.2.1
  --> j : ℕ;  hj : j ∈ range 10
  --> ⊢ ww t j (pt (i + 1)) * (ca t j ^ 2 * pt i ^ 2 / 2) ≤ ww t j r * (ca t j ^ 2 * r ^ 2 / 2)
  · exact mul_le_mul (wmono h ht hj r0.le b).2 (by gcongr) (by positivity) (wmono h ht hj p a).1
  --> ⊢ sof (mu t) (pt (i + 1)) ≤ sof (mu t) r
  simp only [sofE,softCoulomb]
  --> ⊢ 2 / √π * ∫ (t : ℝ) in 0..mu t, rexp (-t ^ 2 * pt (i + 1) ^ 2) ≤ 2 / √π * ∫ (t : ℝ) in 0..mu t, rexp (-t ^ 2 * r ^ 2)
  refine mul_le_mul_of_nonneg_left ?_ (by positivity)
  --> ⊢ ∫ (t : ℝ) in 0..mu t, rexp (-t ^ 2 * pt (i + 1) ^ 2) ≤ ∫ (t : ℝ) in 0..mu t, rexp (-t ^ 2 * r ^ 2)
  exact intervalIntegral.integral_mono (mup t) (Continuous.intervalIntegrable (by fun_prop) _ _) (Continuous.intervalIntegrable (by fun_prop) _ _) fun x=>by simp only [neg_mul];/-> x : ℝ  ⊢ rexp (-(x ^ 2 * pt (i + 1) ^ 2)) ≤ rexp (-(x ^ 2 * r ^ 2)) -/ gcongr
lemma b4b (h:D.Facts) (m) {t} (ht:t<6) {r:ℝ} (r0:0<r) (i:ℕ) (a:i ≤ r*16000/7) (b:r*16000/7 ≤ i+1) : rad m t r ≤ b4 i m t := by
  have B:=bnb h m ht r0
  --> B : ∀ (i : ℕ), pt i ≤ r → r ≤ pt (i + 1) → rad m t r ≤ bn m t i
  simp only [b4,le_max_iff]
  --> ⊢ (rad m t r ≤ bn m t (4 * i) ∨ rad m t r ≤ bn m t (4 * i + 1)) ∨ rad m t r ≤ bn m t (4 * i + 2) ∨ rad m t r ≤ bn m t (4 * i + 3)
  rcases le_total r (pt (4*i+1)) with c|c
  --> c : r ≤ pt (4 * i + 1)
  · exact .inl (.inl (B _ (by simp [pt];linarith) c))
  --> c : pt (4 * i + 1) ≤ r
  rcases le_total r (pt (4*i+2)) with d|d
  --> d : r ≤ pt (4 * i + 2)
  · exact .inl (.inr (B _ c d))
  --> d : pt (4 * i + 2) ≤ r
  rcases le_total r (pt (4*i+3)) with e|e
  --> e : r ≤ pt (4 * i + 3)
  · exact .inr (.inl (B _ d e))
  --> e : pt (4 * i + 3) ≤ r
  · exact .inr (.inr (B _ e (by simp [pt];/-> ⊢ r ≤ (4 * ↑i + 3 + 1) * 7 / 64000 -/ linarith)))
lemma tbb (h:D.Facts) (m) {t} (ht:t<6) {r:ℝ} (r0:0<r) (k i:ℕ) (a:i ≤ r*16000/7) (b:r*16000/7 ≤ i+2^k+1) : rad m t r ≤ tb k i m t := by
  induction k generalizing i with
  | zero =>
    --> b : r * 16000 / 7 ≤ ↑i + 2 ^ 0 + 1  ⊢ rad m t r ≤ tb 0 i m t
    rw [tb];simp only [↓reduceIte,↓reduceDIte,le_max_iff]
    --> ⊢ rad m t r ≤ b4 i m t ∨ rad m t r ≤ b4 (i + 1) m t
    exact (le_total (r*16000/7) (i+1)).imp (b4b h m ht r0 _ a) fun c=>b4b h m ht r0 _ (by simpa using c) (by simpa using b)
  | succ k ih =>
    --> ih : ∀ (i : ℕ), ↑i ≤ r * 16000 / 7 → r * 16000 / 7 ≤ ↑i + 2 ^ k + 1 → rad m t r ≤ tb k i m t
    --> b : r * 16000 / 7 ≤ ↑i + 2 ^ (k + 1) + 1  ⊢ rad m t r ≤ tb (k + 1) i m t
    rw [tb];simp only [Nat.add_one_ne_zero,↓reduceIte,↓reduceDIte,le_max_iff,Nat.add_sub_cancel]
    --> ⊢ rad m t r ≤ tb k i m t ∨ rad m t r ≤ if i + 2 ^ k < 28100 then tb k (i + 2 ^ k) m t else 1 / 1000000
    refine (le_total (r*16000/7) (i+2^k+1)).imp (ih _ a) fun c=>?_
    --> c : ↑i + 2 ^ k + 1 ≤ r * 16000 / 7
    --> ⊢ rad m t r ≤ if i + 2 ^ k < 28100 then tb k (i + 2 ^ k) m t else 1 / 1000000
    split_ifs with d
    --> d : i + 2 ^ k < 28100  ⊢ rad m t r ≤ tb k (i + 2 ^ k) m t
    · rw [pow_succ] at b;/-> b : r * 16000 / 7 ≤ ↑i + 2 ^ k * 2 + 1 -/ apply ih <;> push_cast <;> linarith
    --> d : ¬i + 2 ^ k < 28100  ⊢ rad m t r ≤ 1 / 1000000
    · have :(28100:ℝ) ≤ i+2^k:=by exact_mod_cast not_lt.1 d
      exact far h m ht (by linarith)
lemma isqb (h:D.Facts) (d) (b:d<1073741824) : isq d^2 ≤ d∧d<(isq d+1)^2 := by
  have A:=h.2.2.2.1 d
  --> A : d < 1048576 → sqa d ^ 2 ≤ d ∧ d < (sqa d + 1) ^ 2 ∧ sqb d ^ 2 ≤ 1024 * d ∧ (d < 1024 ∨ 1024 * d + 1024 ≤ (sqb d + 2) ^ 2)
  have B:=h.2.2.2.1 (d/1024)
  --> B : d / 1024 < 1048576 → sqa (d / 1024) ^ 2 ≤ d / 1024 ∧ d / 1024 < (sqa (d / 1024) + 1) ^ 2 ∧ sqb (d / 1024) ^ 2 ≤ 1024 * (d / 1024) ∧ (d / 1024 < 1024 ∨ 1024 * (d / 1024) + 1024 ≤ (sqb (d / 1024) + 2) ^ 2)
  try simp only [mem_range] at A B
  unfold isq fixs;/-> ⊢ (if d < 1048576 then sqa d else if (sqb (d / 1024) + 1) ^ 2 ≤ d then sqb (d / 1024) + 1 else sqb (d / 1024)) ^ 2 ≤ d ∧ d < ((if d < 1048576 then sqa d else if (sqb (d / 1024) + 1) ^ 2 ≤ d then sqb (d / 1024) + 1 else sqb (d / 1024)) + 1) ^ 2 -/ split_ifs <;> (try simp only [add_assoc,Nat.reduceAdd]) <;> omega
lemma atb (h:D.Facts) (m a k d:ℕ) (ha:a<97) (hk:k<12) {r s:ℝ} (r0:0<r) (s0:0 ≤ s) (e:(d:ℝ)=(2000*s)^2) (b:|r-s| ≤ 2^k*7/8000) : rad m (nt a) r ≤ atm m a k (2*2^k) d := by
  rw [abs_le] at b
  --> b : -(2 ^ k * 7 / 8000) ≤ r - s ∧ r - s ≤ 2 ^ k * 7 / 8000
  have p:(0:ℝ)<2^k:=by positivity
  unfold atm;split_ifs with c
  --> c : (24000 + 2 * 2 ^ k) ^ 2 ≤ d  ⊢ rad m (nt a) r ≤ 1 / 1000000
  · rify at c;rw [e] at c
    --> c : (24000 + 2 * 2 ^ k) ^ 2 ≤ (2000 * s) ^ 2
    have:=le_of_sq_le_sq c (by positivity)
    --> this : 24000 + 2 * 2 ^ k ≤ 2000 * s
    exact far h m (ntl a ha) (by linarith)
  --> c : ¬(24000 + 2 * 2 ^ k) ^ 2 ≤ d
  --> ⊢ rad m (nt a) r ≤ tb (k + 2) (isq (64 * d / 49) - 2 * 2 ^ k) m (nt a)
  have K:(24000+2*2^k)^2 ≤ (24000+2*2^11)^2:=by gcongr <;> omega
  have I:=isqb h (64*d/49) (by omega)
  --> I : isq (64 * d / 49) ^ 2 ≤ 64 * d / 49 ∧ 64 * d / 49 < (isq (64 * d / 49) + 1) ^ 2
  generalize isq _=j at *
  --> j : ℕ;  I : j ^ 2 ≤ 64 * d / 49 ∧ 64 * d / 49 < (j + 1) ^ 2
  --> ⊢ rad m (nt a) r ≤ tb (k + 2) (j - 2 * 2 ^ k) m (nt a)
  have A:49*j^2 ≤ 64*d:=by omega
  have B:64*d ≤ 49*(j+1)^2:=by omega
  rify at A B
  --> A : 49 * ↑j ^ 2 ≤ 64 * ↑d;  B : 64 * ↑d ≤ 49 * (↑j + 1) ^ 2
  have A:(j:ℝ) ≤ s*16000/7:=le_of_sq_le_sq (by linarith) (by positivity)
  have B:s*16000/7 ≤ j+1:=le_of_sq_le_sq (by linarith) (by positivity)
  rcases le_total j (2*2^k) with l|l
  --> l : j ≤ 2 * 2 ^ k
  · rw [Nat.sub_eq_zero_of_le l];rify at l
    --> l : ↑j ≤ 2 * 2 ^ k  ⊢ rad m (nt a) r ≤ tb (k + 2) 0 m (nt a)
    apply tbb h m (ntl a ha) r0 <;> push_cast [pow_add] <;> linarith
  --> l : 2 * 2 ^ k ≤ j
  · apply tbb h m (ntl a ha) r0 <;> push_cast [Nat.cast_sub l,pow_add] <;> linarith
def Ins (k x:ℕ) (v:ℝ) := x ≤ 2000*v+131072 ∧ 2000*v+131072 ≤ x+2*2^k
lemma half {k x v} (h:Ins (k+1) x v) : ∃a∈range 2,Ins k (x+a*2^(k+1)) v := by
  unfold Ins at *
  --> h : ↑x ≤ 2000 * v + 131072 ∧ 2000 * v + 131072 ≤ ↑x + 2 * 2 ^ (k + 1)
  --> ⊢ ∃ a ∈ range 2, ↑(x + a * 2 ^ (k + 1)) ≤ 2000 * v + 131072 ∧ 2000 * v + 131072 ≤ ↑(x + a * 2 ^ (k + 1)) + 2 * 2 ^ k
  rw [pow_succ] at h
  --> h : ↑x ≤ 2000 * v + 131072 ∧ 2000 * v + 131072 ≤ ↑x + 2 * (2 ^ k * 2)
  rcases le_total (2000*v+131072) (x+2*2^k) with c|c
  --> c : 2000 * v + 131072 ≤ ↑x + 2 * 2 ^ k
  · refine ⟨0,by simp,?_,?_⟩ <;> push_cast [pow_succ] <;> linarith
  --> c : ↑x + 2 * 2 ^ k ≤ 2000 * v + 131072
  · refine ⟨1,by simp,?_,?_⟩ <;> push_cast [pow_succ] <;> linarith
lemma dfE (a b) : (df a b:ℝ)=(a-b)^2 := by
  rcases le_total a b with h|h <;> simp [df,Nat.sub_eq_zero_of_le h,Nat.cast_sub h];ring
def fld (m) (v:Space) := ∑a∈range 97,rad m (nt a) ‖v-pos a‖
lemma totb (h:D.Facts) (m) {v:Space} (n:∀a,v≠pos a) {k x y z} (hk:k<12) (X:Ins k x (v 0)) (Y:Ins k y (v 1)) (Z:Ins k z (v 2)) : fld m v ≤ tot m k (2*2^k) (x+2^k) (y+2^k) (z+2^k) := by
  refine sum_le_sum fun a ha=>?_
  --> a : ℕ;  ha : a ∈ range 97
  --> ⊢ rad m (nt a) ‖v - pos a‖ ≤ atm m a k (2 * 2 ^ k) (df (x + 2 ^ k) (nj a 0) + df (y + 2 ^ k) (nj a 1) + df (z + 2 ^ k) (nj a 2))
  rw [mem_range] at ha
  --> ha : a < 97
  let f (x:ℕ):ℝ:=(x+2^k-131072)/2000
  apply atb h m a k _ ha hk (norm_sub_pos_iff.2 (n a)) (norm_nonneg (!₂[f x,f y,f z]-pos a))
  --> ⊢ ↑… = (2000 * ‖!₂[f x, f y, f z] - pos a‖) ^ 2
  · have A:(nj a 0:ℝ)=_:=njx a ha 0
    --> A : ↑(nj a 0) = 2000 * (pos a).ofLp 0 + 131072
    have B:(nj a 1:ℝ)=_:=njx a ha 1
    --> B : ↑(nj a 1) = 2000 * (pos a).ofLp 1 + 131072
    have C:(nj a 2:ℝ)=_:=njx a ha 2
    --> C : ↑(nj a 2) = 2000 * (pos a).ofLp 2 + 131072
    rw [mul_pow,nsq];simp [dfE,A,B,C,f];/-> ⊢ (↑x + 2 ^ k - (2000 * (pos a).ofLp 0 + 131072)) ^ 2 + (↑y + 2 ^ k - (2000 * (pos a).ofLp 1 + 131072)) ^ 2 + (↑z + 2 ^ k - (2000 * (pos a).ofLp 2 + 131072)) ^ 2 = 2000 ^ 2 * (((↑x + 2 ^ k - 131072) / 2000 - (pos a).ofLp 0) ^ 2 + ((↑y + 2 ^ k - 131072) / 2000 - (pos a).ofLp 1) ^ 2 + ((↑z + 2 ^ k - 131072) / 2000 - (pos a).ofLp 2) ^ 2) -/ ring
  --> ⊢ |‖v - pos a‖ - ‖!₂[f x, f y, f z] - pos a‖| ≤ 2 ^ k * 7 / 8000
  refine (abs_norm_sub_norm_le _ _).trans (le_of_sq_le_sq ?_ (by positivity))
  --> ⊢ ‖v - pos a - (!₂[f x, f y, f z] - pos a)‖ ^ 2 ≤ (2 ^ k * 7 / 8000) ^ 2
  have F {x w} (H:Ins k x w):(w-f x)^2 ≤ (2^k/2000)^2:=by apply sq_le_sq' <;> simp only [f] <;> linarith [H.1,H.2]
  rw [nsq];simp
  --> ⊢ (v.ofLp 0 - f x) ^ 2 + (v.ofLp 1 - f y) ^ 2 + (v.ofLp 2 - f z) ^ 2 ≤ (2 ^ k * 7 / 8000) ^ 2
  linarith [F X,F Y,F Z,sq_nonneg ((2:ℝ)^k)]
lemma cubeb (h:D.Facts) (m) {v:Space} (n:∀a,v≠pos a) {k x y z} (X:Ins k x (v 0)) (Y:Ins k y (v 1)) (Z:Ins k z (v 2)) (H:cube k m x y z=0) : fld m v ≤ cap m := by
  induction k using Nat.strong_induction_on generalizing x y z with
  | _ k ih =>
  --> ih : ∀ m_1 < k, ∀ {x y z : ℕ}, Ins m_1 x (v.ofLp 0) → Ins m_1 y (v.ofLp 1) → Ins m_1 z (v.ofLp 2) → cube m_1 m x y z = 0 → fld m v ≤ cap m
  rw [cube] at H;split_ifs at H with c d
  --> c : k < 12 ∧ tot m k (2 * 2 ^ k) (x + 2 ^ k) (y + 2 ^ k) (z + 2 ^ k) < cap m;  H : 0 = 0
  · exact (totb h m n c.1 X Y Z).trans c.2.le
  --> c : ¬(k < 12 ∧ tot m k (2 * 2 ^ k) (x + 2 ^ k) (y + 2 ^ k) (z + 2 ^ k) < cap m);  d : ¬k = 0
  --> H : ∑ a ∈ range 2, ∑ b ∈ range 2, ∑ c ∈ range 2, cube (k - 1) m (x + a * 2 ^ k) (y + b * 2 ^ k) (z + c * 2 ^ k) = 0
  obtain ⟨k,rfl⟩:=Nat.exists_eq_add_one_of_ne_zero d
  --> ih : ∀ m_1 < k + 1, …;  X : Ins (k + 1) x (v.ofLp 0);  Y : Ins (k + 1) y (v.ofLp 1)
  --> Z : Ins (k + 1) z (v.ofLp 2)
  --> c : ¬(k + 1 < 12 ∧ tot m (k + 1) (2 * 2 ^ (k + 1)) (x + 2 ^ (k + 1)) (y + 2 ^ (k + 1)) (z + 2 ^ (k + 1)) < cap m)
  --> d : ¬k + 1 = 0
  --> H : ∑ a ∈ range 2, ∑ b ∈ range 2, ∑ c ∈ range 2, cube (k + 1 - 1) m (x + a * 2 ^ (k + 1)) (y + b * 2 ^ (k + 1)) (z + c * 2 ^ (k + 1)) = 0
  obtain ⟨a,A,X⟩:=half X
  --> a : ℕ;  A : a ∈ range 2;  X : Ins k (x + a * 2 ^ (k + 1)) (v.ofLp 0)
  obtain ⟨b,B,Y⟩:=half Y
  --> b : ℕ;  B : b ∈ range 2;  Y : Ins k (y + b * 2 ^ (k + 1)) (v.ofLp 1)
  obtain ⟨c,C,Z⟩:=half Z
  --> c : ℕ;  C : c ∈ range 2;  Z : Ins k (z + c * 2 ^ (k + 1)) (v.ofLp 2)
  simp only [sum_eq_zero_iff] at H
  --> H : ∀ i ∈ range 2, ∀ i_1 ∈ range 2, ∀ i_2 ∈ range 2, cube (k + 1 - 1) m (x + i * 2 ^ (k + 1)) (y + i_1 * 2 ^ (k + 1)) (z + i_2 * 2 ^ (k + 1)) = 0
  exact ih k (by omega) X Y Z (H a A b B c C)
end
end

-- Module G
def G.Facts : Prop :=
  (∀ «i» : ℕ, «i» < (262144 : ℕ) → (((Numerics.«cell» (0 : ℕ) «i») = (0 : ℕ)) ∧ ((Numerics.«cell» (1 : ℕ) «i») = (0 : ℕ)))) ∧
  True
section
open MeasureTheory QM Numerics Finset Real
noncomputable section
lemma glob (h:D.Facts) (g:G.Facts) (m) (hm:m<2) {v:Space} (n:∀a,v≠pos a) : fld m v ≤ cap m := by
  by_cases c:∀k,0 ≤ 2000*v k+131072∧2000*v k+131072<262144
  --> c : ∀ (k : Fin 3), 0 ≤ 2000 * v.ofLp k + 131072 ∧ 2000 * v.ofLp k + 131072 < 262144
  · have F (k):∃i<64,Ins 11 (i*4096) (v k):=by
      obtain ⟨a,b⟩:=c k
      --> a : 0 ≤ 2000 * v.ofLp k + 131072;  b : 2000 * v.ofLp k + 131072 < 262144
      have p:0 ≤ (2000*v k+131072)/4096:=by positivity
      refine ⟨_,(Nat.floor_lt p).2 (by push_cast;linarith),?_,?_⟩ <;> push_cast <;> linarith [Nat.floor_le p,Nat.lt_floor_add_one ((2000*v k+131072)/4096)]
    obtain ⟨x,_,X⟩:=F 0
    --> x : ℕ;  left✝ : x < 64;  X : Ins 11 (x * 4096) (v.ofLp 0)
    obtain ⟨y,_,Y⟩:=F 1
    --> y : ℕ;  left✝ : y < 64;  Y : Ins 11 (y * 4096) (v.ofLp 1)
    obtain ⟨z,_,Z⟩:=F 2
    --> z : ℕ;  left✝ : z < 64;  Z : Ins 11 (z * 4096) (v.ofLp 2)
    obtain ⟨i,I,rfl,rfl,rfl⟩:∃i<262144,i/4096=x∧i/64%64=y∧i%64=z:=⟨x*4096+y*64+z,by omega⟩
    have:=g.1 i (by simpa using I)
    --> this : cell 0 i = 0 ∧ cell 1 i = 0
    unfold cell at this
    --> this : cube 11 0 (i / 4096 * 4096) (i / 64 % 64 * 4096) (i % 64 * 4096) = 0 ∧ cube 11 1 (i / 4096 * 4096) (i / 64 % 64 * 4096) (i % 64 * 4096) = 0
    apply cubeb h m n X Y Z
    --> ⊢ cube 11 m (i / 4096 * 4096) (i / 64 % 64 * 4096) (i % 64 * 4096) = 0
    interval_cases m
    --> hm : 0 < 2  ⊢ cube 11 0 (i / 4096 * 4096) (i / 64 % 64 * 4096) (i % 64 * 4096) = 0
    exacts [this.1,this.2]
  --> c : ¬∀ (k : Fin 3), 0 ≤ 2000 * v.ofLp k + 131072 ∧ 2000 * v.ofLp k + 131072 < 262144
  obtain ⟨k,c⟩:=not_forall.1 c
  --> k : Fin 3;  c : ¬(0 ≤ 2000 * v.ofLp k + 131072 ∧ 2000 * v.ofLp k + 131072 < 262144)
  refine (sum_le_sum (g:=fun _=>(1/1000000:ℝ)) fun a ha=>?_).trans (by unfold cap;/-> ⊢ ∑ i ∈ range 97, 1 / 1000000 ≤ if m = 0 then 1 else 0.879 -/ split_ifs <;> norm_num)
  --> a : ℕ;  ha : a ∈ range 97  ⊢ rad m (nt a) ‖v - pos a‖ ≤ 1 / 1000000
  rw [mem_range] at ha
  --> ha : a < 97
  apply far h m (ntl a ha)
  --> ⊢ 12 ≤ ‖v - pos a‖
  have A:|v k-pos a k| ≤ ‖v-pos a‖:=PiLp.norm_apply_le (v-pos a) k
  have B:=njb a ha k k.2
  --> B : 30000 ≤ nj a ↑k ∧ nj a ↑k ≤ 230000
  rify at B;rw [njx a ha] at B;rw [abs_le] at A
  --> A : -‖v - pos a‖ ≤ v.ofLp k - (pos a).ofLp k ∧ v.ofLp k - (pos a).ofLp k ≤ ‖v - pos a‖
  --> B : 30000 ≤ 2000 * (pos a).ofLp k + 131072 ∧ 2000 * (pos a).ofLp k + 131072 ≤ 230000
  by_contra! d
  --> d : ‖v - pos a‖ < 12  ⊢ False
  exact c ⟨by linarith,by linarith⟩
end
end

-- Module H
section
open MeasureTheory QM Numerics Finset Real
noncomputable section
def chi (a:ℝ) (c:Space) := gto (a/2) c (fun _=>0)
lemma chiE (a c x) : chi a c x^2=exp (-a*‖x-c‖^2) := by
  simp [chi,gto];rw [←exp_nat_mul];congr 1;push_cast;/-> ⊢ 2 * -(a / 2 * ‖x - c‖ ^ 2) = -(a * ‖x - c‖ ^ 2) -/ ring
@[fun_prop] lemma chiS (a c) : ContDiff ℝ (⊤:ℕ∞) (chi a c) := by
  unfold chi gto;simp only [pow_zero]
  --> ⊢ ContDiff ℝ ↑⊤ fun x => (∏ x, 1) * rexp (-(a / 2) * ‖x - c‖ ^ 2)
  exact contDiff_const.mul (contDiff_const.mul ((contDiff_id.sub contDiff_const).norm_sq ℝ)).exp
lemma chiD (a c k) : pd (unit k) (chi a c)=fun x=> -a*(x k-c k)*chi a c x := by
  ext x;unfold chi gto;simp only [pow_zero,prod_const_one,one_mul]
  --> x : Space
  --> ⊢ pd (unit k) (fun x => rexp (-(a / 2) * ‖x - c‖ ^ 2)) x = -a * (x.ofLp k - c.ofLp k) * rexp (-(a / 2) * ‖x - c‖ ^ 2)
  rw [pd_exp (((differentiableAt_fun_id.sub_const c).norm_sq ℝ).const_mul _),pd_const_mul,pd_norm_sq];/-> ⊢ rexp (-(a / 2) * ‖x - c‖ ^ 2) * (-(a / 2) * (2 * (x.ofLp k - c.ofLp k))) = … -/ ring
lemma chiDD (a c k x) : pd (unit k) (pd (unit k) (chi a c)) x=(a^2*(x k-c k)^2-a)*chi a c x := by
  rw [chiD,pd_mul (by fun_prop) ((chiS a c).differentiable (by simp) x),chiD,pd_const_mul,pd_sub (by fun_prop) (by fun_prop),pd_coord,pd_const];simp;/-> ⊢ -(a * chi a c x) + a * (x.ofLp k - c.ofLp k) * (a * (x.ofLp k - c.ofLp k) * chi a c x) = … -/ ring
def den (a z:ℝ) (n:ℕ) (c:Space) (u:Space→ℝ) (x:Space) := chi a c x^2*(∑k,pd (unit k) u x^2)/2+(3*a/2-bohrLevel z n-a^2*‖x-c‖^2/2-z/‖x-c‖)*(chi a c x*u x)^2
lemma denI {a u} (ha:0<a) (hu:Test u) (z n c) : Integrable (den a z n c u) := by
  have:0<a/2:=by positivity
  unfold den chi;/-> ⊢ Integrable (fun x => (gto (a / 2) c (fun x => 0) x ^ 2 * ∑ k, pd (unit k) u x ^ 2) / 2 + (3 * a / 2 - bohrLevel z n - a ^ 2 * ‖x - c‖ ^ 2 / 2 - z / ‖x - c‖) * (gto (a / 2) c (fun x => 0) x * u x) ^ 2) volume -/ fun_prop (disch:=assumption)
lemma denE {a u} (ha:0<a) (hu:Test u) (z n c) : ∫x,den a z n c u x=form₁ (fun x=> -z/‖x-c‖) (fun x=>chi a c x*u x) (fun x=>chi a c x*u x)-bohrLevel z n*∫x,(chi a c x*u x)^2 := by
  have:0<a/2:=by positivity
  have C:Trial (chi a c):=by unfold chi;/-> ⊢ Trial (gto (a / 2) c fun x => 0) -/ fun_prop (disch:=assumption)
  have T:Test fun x=>chi a c x*u x:=⟨(chiS a c).mul hu.smooth,hu.compact.mul_left⟩
  rw [form₁_eq (by fun_prop) T.trial T.trial]
  --> ⊢ ∫ (x : Space), den a z n c u x = (∑ k, (∫ (x : Space), pd (unit k) (fun x => chi a c x * u x) x * pd (unit k) (fun x => chi a c x * u x) x) / 2 + ∫ (x : Space), -z / ‖x - c‖ * (chi a c x * u x * (chi a c x * u x))) - …
  simp only [←sq,integral_pd_mul_sq (chiS a c) hu,chiDD,Fin.sum_univ_three]
  simp (disch:=fun_prop) only [←integral_const_mul,←integral_div,←integral_sub,←integral_add]
  congr 1;ext x;simp only [den,nsq,Fin.sum_univ_three,PiLp.sub_apply];ring
def orb (a z c q) (x:Space) := hydrogenState z q (x-c)*chi a c x
lemma orbP {a z n q} (ha:0<a) (hz:0<z) (hq:q∈hydrogenShells n) (c) : Rapid (orb a z c q) ∧ (∫x,orb a z c q x^2)≤1 ∧ 0≤bohrLevel z n-bohrLevel z (q.2.2+q.1) := by
  have Q:=(mem_filter.1 hq).2
  --> Q : q.2.1.natAbs ≤ q.1 ∧ q.2.2 + q.1 < n
  have:0<a/2:=by positivity
  have T:=trial_hydrogenState hz hq
  --> T : Trial (hydrogenState z q)
  have S:Trial fun x=>hydrogenState z q (x-c):=by first | fun_prop | exact T.translate c
  have R:Rapid (orb a z c q):=by
    have C:Rapid (chi a c):=by unfold chi;/-> ⊢ Rapid (gto (a / 2) c fun x => 0) -/ fun_prop (disch:=assumption)
    exact (show ∀f:Space→ℝ,Trial f→Rapid (fun x=>f x*chi a c x) from fun f hf=>by fun_prop) _ S
  refine ⟨R,?_,?_⟩
  --> ⊢ ∫ (x : Space), orb a z c q x ^ 2 ≤ 1
  · have O:=hydrogenState_orthonormal hz hq hq
    --> O : ∫ (x : Space), hydrogenState z q x * hydrogenState z q x = if q = q then 1 else 0
    rw [if_pos rfl,←integral_sub_right_eq_self _ c] at O
    --> O : ∫ (x : Space), hydrogenState z q (x - c) * hydrogenState z q (x - c) ∂volume = 1
    rw [←O]
    --> ⊢ ∫ (x : Space), orb a z c q x ^ 2 ≤ ∫ (x : Space), hydrogenState z q (x - c) * hydrogenState z q (x - c) ∂volume
    refine integral_mono (by fun_prop) (Integrable.of_integral_ne_zero (by rw [O];simp)) fun x=>?_
    --> x : Space  ⊢ orb a z c q x ^ 2 ≤ hydrogenState z q (x - c) * hydrogenState z q (x - c)
    simp only [orb,mul_pow,chiE,←sq]
    --> ⊢ hydrogenState z q (x - c) ^ 2 * rexp (-a * ‖x - c‖ ^ 2) ≤ hydrogenState z q (x - c) ^ 2
    exact mul_le_of_le_one_right (sq_nonneg _) (by simp;/-> ⊢ 0 ≤ a * ‖x - c‖ ^ 2 -/ positivity)
  --> ⊢ 0 ≤ bohrLevel z n - bohrLevel z (q.2.2 + q.1)
  · rw [sub_nonneg];unfold bohrLevel;gcongr;/-> ⊢ q.2.2 + q.1 ≤ n -/ exact Q.2.le
lemma denB {a z u} (ha:0<a) (hz:0<z) (hu:Test u) (n c) : 0≤(∫x,den a z n c u x)+∑q∈hydrogenShells n,(bohrLevel z n-bohrLevel z (q.2.2+q.1))*(∫x,orb a z c q x*u x)^2 := by
  have T:Test fun x=>chi a c x*u x:=⟨(chiS a c).mul hu.smooth,hu.compact.mul_left⟩
  have:=hydrogen_shells hz c n T
  --> this : (bohrLevel z n * ∫ (x : Space), (chi a c x * u x) ^ 2) - ∑ q ∈ hydrogenShells n, (bohrLevel z n - bohrLevel z (q.2.2 + q.1)) * (∫ (x : Space), hydrogenState z q (x - c) * (chi a c x * u x)) ^ 2 ≤ form₁ (fun x => -z / ‖x - c‖) (fun x => chi a c x * u x) fun x => chi a c x * u x
  rw [denE ha hu];simp only [orb,mul_assoc];/-> ⊢ 0 ≤ ((form₁ (fun x => -z / ‖x - c‖) (fun x => chi a c x * u x) fun x => chi a c x * u x) - bohrLevel z n * ∫ (x : Space), (chi a c x * u x) ^ 2) + ∑ x ∈ hydrogenShells n, (bohrLevel z n - bohrLevel z (x.2.2 + x.1)) * (∫ (x_1 : Space), hydrogenState z x (x_1 - c) * (chi a c x_1 * u x_1)) ^ 2 -/ linarith
end
end

-- Module L
section
open MeasureTheory QM Numerics Finset Real
noncomputable section
def pot (x:Space) := ∑a∈range 97,(nz a*softCoulomb (mu (nt a)) ‖x-pos a‖-nz a/‖x-pos a‖)
lemma potW : Weight pot := by unfold pot;/-> ⊢ Weight fun x => ∑ a ∈ range 97, (nz a * softCoulomb (mu (nt a)) ‖x - pos a‖ - nz a / ‖x - pos a‖) -/ fun_prop
def dd (u a j x) := cl (nt a) j*den (ca (nt a) j) (cz (nt a) j) (cn (nt a) j) (pos a) u x
lemma ddE (u x) : ∑a∈range 97,∑j∈range 10,dd u a j x=fld 0 x*((∑k,pd (unit k) u x^2)/2)+(fld 1 x+pot x)*u x^2 := by
  simp only [dd,den]
  --> ⊢ ∑ a ∈ range 97, ∑ j ∈ range 10, cl (nt a) j * ((chi (ca (nt a) j) (pos a) x ^ 2 * ∑ k, pd (unit k) u x ^ 2) / 2 + (3 * ca (nt a) j / 2 - bohrLevel (cz (nt a) j) (cn (nt a) j) - ca (nt a) j ^ 2 * ‖x - pos a‖ ^ 2 / 2 - cz (nt a) j / ‖x - pos a‖) * (chi (ca (nt a) j) (pos a) x * u x) ^ 2) = …
  generalize (∑k,pd (unit k) u x^2)=K
  --> K : ℝ
  --> ⊢ ∑ a ∈ range 97, ∑ j ∈ range 10, cl (nt a) j * (chi (ca (nt a) j) (pos a) x ^ 2 * K / 2 + …) = fld 0 x * (K / 2) + (fld 1 x + pot x) * u x ^ 2
  simp only [fld,pot,←sum_add_distrib,sum_mul]
  --> ⊢ … = ∑ x_1 ∈ range 97, (rad 0 (nt x_1) ‖x - pos x_1‖ * (K / 2) + (rad 1 (nt x_1) ‖x - pos x_1‖ + (nz x_1 * softCoulomb (mu (nt x_1)) ‖x - pos x_1‖ - nz x_1 / ‖x - pos x_1‖)) * u x ^ 2)
  refine sum_congr rfl fun a ha=>?_
  --> a : ℕ;  ha : a ∈ range 97
  --> ⊢ … = rad 0 (nt a) ‖x - pos a‖ * (K / 2) + (rad 1 (nt a) ‖x - pos a‖ + (nz a * softCoulomb (mu (nt a)) ‖x - pos a‖ - nz a / ‖x - pos a‖)) * u x ^ 2
  have E (t r):rad 1 t r+(zt t*softCoulomb (mu t) r-zt t/r)=∑j∈range 10,(ww t j r*c0 t j-ww t j r*(ca t j^2*r^2/2)-ww t j r*cz t j/r):=by
    simp only [rad,one_ne_zero,if_false,nu,rest,sofE,sum_sub_distrib,←sum_div];/-> ⊢ (zt t - ∑ j ∈ range 10, ww t j r * cz t j) / r + (∑ x ∈ range 10, ww t x r * c0 t x - ∑ x ∈ range 10, ww t x r * (ca t x ^ 2 * r ^ 2 / 2) - zt t * softCoulomb (mu t) r) + … = ∑ x ∈ range 10, ww t x r * c0 t x - ∑ x ∈ range 10, ww t x r * (ca t x ^ 2 * r ^ 2 / 2) - (∑ j ∈ range 10, ww t j r * cz t j) / r -/ ring
  rw [nzt a (mem_range.1 ha),E]
  --> ⊢ … = rad 0 (nt a) ‖x - pos a‖ * (K / 2) + (∑ j ∈ range 10, (ww (nt a) j ‖x - pos a‖ * c0 (nt a) j - ww (nt a) j ‖x - pos a‖ * (ca (nt a) j ^ 2 * ‖x - pos a‖ ^ 2 / 2) - ww (nt a) j ‖x - pos a‖ * cz (nt a) j / ‖x - pos a‖)) * u x ^ 2
  simp only [rad,if_true,kk,sum_mul,←sum_add_distrib]
  --> ⊢ … = ∑ x_1 ∈ range 10, (ww (nt a) x_1 ‖x - pos a‖ * (K / 2) + (ww (nt a) x_1 ‖x - pos a‖ * c0 (nt a) x_1 - ww (nt a) x_1 ‖x - pos a‖ * (ca (nt a) x_1 ^ 2 * ‖x - pos a‖ ^ 2 / 2) - ww (nt a) x_1 ‖x - pos a‖ * cz (nt a) x_1 / ‖x - pos a‖) * u x ^ 2)
  refine sum_congr rfl fun j _=>?_
  --> j : ℕ;  x✝ : j ∈ range 10
  --> ⊢ … = ww (nt a) j ‖x - pos a‖ * (K / 2) + (ww (nt a) j ‖x - pos a‖ * c0 (nt a) j - ww (nt a) j ‖x - pos a‖ * (ca (nt a) j ^ 2 * ‖x - pos a‖ ^ 2 / 2) - ww (nt a) j ‖x - pos a‖ * cz (nt a) j / ‖x - pos a‖) * u x ^ 2
  simp only [mul_pow,chiE,ww,c0,lev,bohrLevel];ring
lemma ddB (h:D.Facts) (g:G.Facts) {u} (hu:Test u) : ∑a∈range 97,∑j∈range 10,∫x,dd u a j x ≤ form₁ pot u u+cap 1*∫x,u x^2 := by
  have I (a) (ha:a∈range 97) (j) (hj:j∈range 10):Integrable (dd u a j):=(denI (col h (ntl a (mem_range.1 ha)) hj).1 hu _ _ _).const_mul _
  have J (a ha):=integrable_finset_sum _ (I a ha)
  --> J : ∀ a ∈ range 97, Integrable (fun a_1 => ∑ i ∈ range 10, dd u a i a_1) volume
  have W:=potW
  --> W : Weight pot
  rw [←sum_congr rfl fun a ha=>integral_finset_sum _ (I a ha),←integral_finset_sum _ J,form₁,←integral_const_mul,←integral_add (by fun_prop) (by fun_prop)]
  --> ⊢ ∫ (a : Space), ∑ i ∈ range 97, ∑ i_1 ∈ range 10, dd u i i_1 a ≤ ∫ (a : Space), ∑ k, pd (unit k) u a * pd (unit k) u a / 2 + pot a * (u a * u a) + cap 1 * u a ^ 2
  refine integral_mono_ae (integrable_finset_sum _ J) (by fun_prop) ?_
  --> ⊢ (fun a => …) ≤ᵐ[volume] fun a => …
  filter_upwards [ae_all_iff.2 fun a=>Measure.ae_ne volume (pos a)] with x n
  --> x : Space;  n : ∀ (i : ℕ), x ≠ pos i
  --> ⊢ ∑ i ∈ range 97, ∑ i_1 ∈ range 10, dd u i i_1 x ≤ ∑ k, pd (unit k) u x * pd (unit k) u x / 2 + pot x * (u x * u x) + cap 1 * u x ^ 2
  have A:fld 0 x ≤ 1:=glob h g 0 (by simp) n
  have B:=glob h g 1 (by simp) n
  --> B : fld 1 x ≤ cap 1
  have K:0 ≤ ∑k,pd (unit k) u x^2:=by positivity
  simp only [ddE,←sq,←sum_div];/-> ⊢ fld 0 x * ((∑ k, pd (unit k) u x ^ 2) / 2) + (fld 1 x + pot x) * u x ^ 2 ≤ (∑ k, pd (unit k) u x ^ 2) / 2 + pot x * u x ^ 2 + cap 1 * u x ^ 2 -/ nlinarith [sq_nonneg (u x)]
lemma spinB (h:D.Facts) (g:G.Facts) {ψ:Config 312→ℝ} (T:Test ψ) (P:Pauli 156 ψ) (s) (hs:spinCount 312 156 s=156) : (156* -cap 1-∑a∈range 97,∑j∈range 10,cost (nt a) j)*(∫x,ψ x^2) ≤ ∑i with spin 156 i=s,((∫x,gradSqOf i ψ x)/2+∫x,pot (x i)*ψ x^2) := by
  let t:=(range 97).sigma fun a=>(range 10).sigma fun j=>hydrogenShells (cn (nt a) j)
  have C {a j} (ha:a∈range 97) (hj:j∈range 10):=col h (ntl a (mem_range.1 ha)) hj
  --> C : ∀ {a j : ℕ}, a ∈ range 97 → j ∈ range 10 → 0 < ca (nt a) j ∧ 0 < cz (nt a) j ∧ 0 ≤ cl (nt a) j ∧ 0 ≤ c0 (nt a) j ∧ c0 (nt a) j ≤ ca (nt a) j ^ 2 * 72
  refine le_trans ?_ (filling_squares (t:=t) (e:= -cap 1) (w:=fun ⟨a,j,q⟩=>cl (nt a) j*(bohrLevel (cz (nt a) j) (cn (nt a) j)-bohrLevel (cz (nt a) j) (q.2.2+q.1))) (f:=fun ⟨a,j,q⟩=>orb (ca (nt a) j) (cz (nt a) j) (pos a) q) s (by norm_num) P T potW ?_ ?_ ?_)
  --> ⊢ … ≤ (↑(spinCount 312 156 s) * -cap 1 - ∑ a ∈ t, (match a with | ⟨a, ⟨j, q⟩⟩ => cl (nt a) j * (bohrLevel (cz (nt a) j) (cn (nt a) j) - bohrLevel (cz (nt a) j) (q.2.2 + q.1))) * ∫ (y : Space), (match (motive := (_ : ℕ) × (_ : ℕ) × ℕ × ℤ × ℕ → Space → ℝ) a with | ⟨a, ⟨j, q⟩⟩ => orb (ca (nt a) j) (cz (nt a) j) (pos a) q) y ^ 2) * ∫ (x : Config 312), ψ x ^ 2
  · rw [hs]
    --> ⊢ … ≤ (↑156 * -cap 1 - …) * ∫ (x : Config 312), ψ x ^ 2
    refine mul_le_mul_of_nonneg_right (sub_le_sub (by simp) ?_) (by positivity)
    --> ⊢ … ≤ ∑ a ∈ range 97, ∑ j ∈ range 10, cost (nt a) j
    simp only [t,sum_sigma]
    --> ⊢ ∑ x ∈ range 97, ∑ x_1 ∈ range 10, ∑ x_2 ∈ hydrogenShells (cn (nt x) x_1), cl (nt x) x_1 * (bohrLevel (cz (nt x) x_1) (cn (nt x) x_1) - bohrLevel (cz (nt x) x_1) (x_2.2.2 + x_2.1)) * ∫ (y : Space), orb (ca (nt x) x_1) (cz (nt x) x_1) (pos x) x_2 y ^ 2 ≤ …
    refine sum_le_sum fun a A=>sum_le_sum fun j J=>?_
    --> a : ℕ;  A : a ∈ range 97;  j : ℕ;  J : j ∈ range 10
    --> ⊢ ∑ x ∈ hydrogenShells (cn (nt a) j), cl (nt a) j * (bohrLevel (cz (nt a) j) (cn (nt a) j) - bohrLevel (cz (nt a) j) (x.2.2 + x.1)) * ∫ (y : Space), orb (ca (nt a) j) (cz (nt a) j) (pos a) x y ^ 2 ≤ cost (nt a) j
    obtain ⟨x,y,z,_⟩:=C A J
    --> x : 0 < ca (nt a) j;  y : 0 < cz (nt a) j;  z : 0 ≤ cl (nt a) j
    --> right✝ : 0 ≤ c0 (nt a) j ∧ c0 (nt a) j ≤ ca (nt a) j ^ 2 * 72
    refine (sum_le_sum fun q Q=>mul_le_of_le_one_right (mul_nonneg z (orbP x y Q 0).2.2) (orbP x y Q (pos a)).2.1).trans ?_
    --> ⊢ ∑ i ∈ hydrogenShells (cn (nt a) j), cl (nt a) j * (… - bohrLevel (cz (nt a) j) (i.2.2 + i.1)) ≤ cost (nt a) j
    rw [sum_hydrogenShells];/-> ⊢ ∑ l ∈ range (cn (nt a) j), ∑ k ∈ range (2 * l + 1), ∑ j_1 ∈ range (cn (nt a) j - l), cl (nt a) j * (… - bohrLevel (cz (nt a) j) ((l, ↑k - ↑l, j_1).2.2 + (l, ↑k - ↑l, j_1).1)) ≤ cost (nt a) j -/ exact le_rfl
  --> ⊢ ∀ a ∈ t, Rapid (match (motive := (_ : ℕ) × (_ : ℕ) × ℕ × ℤ × ℕ → Space → ℝ) a with | ⟨a, ⟨j, q⟩⟩ => orb (ca (nt a) j) (cz (nt a) j) (pos a) q)
  · rintro ⟨a,j,q⟩ m;simp only [t,mem_sigma] at m
    --> a j : ℕ;  q : ℕ × ℤ × ℕ;  m : a ∈ range 97 ∧ j ∈ range 10 ∧ q ∈ hydrogenShells (cn (nt a) j)
    --> ⊢ Rapid (match (motive := …) ⟨a, ⟨j, q⟩⟩ with | ⟨a, ⟨j, q⟩⟩ => …)
    obtain ⟨x,y,z,_⟩:=C m.1 m.2.1
    --> x : 0 < ca (nt a) j;  y : 0 < cz (nt a) j;  z : 0 ≤ cl (nt a) j
    --> right✝ : 0 ≤ c0 (nt a) j ∧ c0 (nt a) j ≤ ca (nt a) j ^ 2 * 72
    exact (orbP x y m.2.2 _).1
  --> ⊢ ∀ a ∈ t, 0 ≤ match a with | ⟨a, ⟨j, q⟩⟩ => cl (nt a) j * (bohrLevel (cz (nt a) j) (cn (nt a) j) - bohrLevel (cz (nt a) j) (q.2.2 + q.1))
  · rintro ⟨a,j,q⟩ m;simp only [t,mem_sigma] at m
    --> a j : ℕ;  q : ℕ × ℤ × ℕ;  m : a ∈ range 97 ∧ j ∈ range 10 ∧ q ∈ hydrogenShells (cn (nt a) j)
    --> ⊢ 0 ≤ match ⟨a, ⟨j, q⟩⟩ with | ⟨a, ⟨j, q⟩⟩ => …
    obtain ⟨x,y,z,_⟩:=C m.1 m.2.1
    --> x : 0 < ca (nt a) j;  y : 0 < cz (nt a) j;  z : 0 ≤ cl (nt a) j
    --> right✝ : 0 ≤ c0 (nt a) j ∧ c0 (nt a) j ≤ ca (nt a) j ^ 2 * 72
    exact mul_nonneg z (orbP x y m.2.2 0).2.2
  --> ⊢ ∀ (u : Space → ℝ), Test u → -cap 1 * ∫ (y : Space), u y ^ 2 ≤ form₁ pot u u + ∑ a ∈ t, (match a with | ⟨a, ⟨j, q⟩⟩ => cl (nt a) j * (bohrLevel (cz (nt a) j) (cn (nt a) j) - bohrLevel (cz (nt a) j) (q.2.2 + q.1))) * (∫ (y : Space), (match (motive := (_ : ℕ) × (_ : ℕ) × ℕ × ℤ × ℕ → Space → ℝ) a with | ⟨a, ⟨j, q⟩⟩ => orb (ca (nt a) j) (cz (nt a) j) (pos a) q) y * u y) ^ 2
  intro u hu
  --> u : Space → ℝ;  hu : Test u
  have F {A B c d S:ℝ} (x:A ≤ B+c*d) (y:0 ≤ A+S): -c*d ≤ B+S:=by linarith
  apply F (ddB h g hu)
  --> ⊢ 0 ≤ (∑ a ∈ range 97, ∑ j ∈ range 10, ∫ (x : Space), dd u a j x) + …
  simp only [t,sum_sigma,←sum_add_distrib]
  --> ⊢ 0 ≤ ∑ x ∈ range 97, ∑ x_1 ∈ range 10, ((∫ (x_2 : Space), dd u x x_1 x_2) + ∑ x_2 ∈ hydrogenShells (cn (nt x) x_1), cl (nt x) x_1 * (bohrLevel (cz (nt x) x_1) (cn (nt x) x_1) - bohrLevel (cz (nt x) x_1) (x_2.2.2 + x_2.1)) * (∫ (y : Space), orb (ca (nt x) x_1) (cz (nt x) x_1) (pos x) x_2 y * u y) ^ 2)
  refine sum_nonneg fun a A=>sum_nonneg fun j J=>?_
  --> a : ℕ;  A : a ∈ range 97;  j : ℕ;  J : j ∈ range 10
  --> ⊢ 0 ≤ (∫ (x : Space), dd u a j x) + ∑ x ∈ hydrogenShells (cn (nt a) j), cl (nt a) j * (bohrLevel (cz (nt a) j) (cn (nt a) j) - bohrLevel (cz (nt a) j) (x.2.2 + x.1)) * (∫ (y : Space), orb (ca (nt a) j) (cz (nt a) j) (pos a) x y * u y) ^ 2
  obtain ⟨x,y,z,_⟩:=C A J
  --> x : 0 < ca (nt a) j;  y : 0 < cz (nt a) j;  z : 0 ≤ cl (nt a) j
  --> right✝ : 0 ≤ c0 (nt a) j ∧ c0 (nt a) j ≤ ca (nt a) j ^ 2 * 72
  simp only [dd,integral_const_mul,mul_assoc,←mul_sum,←mul_add]
  --> ⊢ 0 ≤ cl (nt a) j * ((∫ (a_1 : Space), den (ca (nt a) j) (cz (nt a) j) (cn (nt a) j) (pos a) u a_1) + ∑ i ∈ hydrogenShells (cn (nt a) j), (… - bohrLevel (cz (nt a) j) (i.2.2 + i.1)) * (∫ (y : Space), orb (ca (nt a) j) (cz (nt a) j) (pos a) i y * u y) ^ 2)
  exact mul_nonneg z (denB x y hu _ _)
lemma apart {N} (i j:Fin N) : ∀ᵐ x:Config N,j < i → x i≠x j := by
  by_cases h:j < i
  --> h : j < i
  · filter_upwards [ae_line_misses ((ContinuousLinearMap.proj i:Config N →L[ℝ] Space)-ContinuousLinearMap.proj j) (fun y=>⟨Pi.single i y,by simp [h.ne]⟩) 0 0] with x H _
    --> x : Config N
    --> H : ∀ (t : ℝ), (ContinuousLinearMap.proj i - ContinuousLinearMap.proj j) (x + t • 0) ≠ 0
    simpa [sub_eq_zero] using H 0
  --> h : ¬j < i
  · simp [h]
lemma potB (h:D.Facts) : ∀ᵐ x:Config 312,Numerics.shift 97+∑i,pot (x i) ≤ coulomb (nucleiOf 97 nz nx) x+enn 97 := by
  filter_upwards [ae_all_iff.2 fun i:Fin 312=>ae_all_iff.2 (apart i)] with x n
  --> x : Config 312;  n : ∀ (i i_1 : Fin 312), i_1 < i → x i ≠ x i_1
  have O:=(onsager_clouds x (w:=fun _=>vv 6) (fun _=>vpos h 6 (by simp)) (range 97) nz pos (v:=fun a=>vv (nt a)) (fun a A=>vpos h _ (by have:=ntl a (mem_range.1 A);omega))).trans (sum_le_sum fun i _=>sum_le_sum fun j J=>softCoulomb_le _ (norm_sub_pos_iff.2 (n i j (mem_Iio.1 J))))
  --> O : ∑ i, (∑ a ∈ range 97, nz a * softCoulomb (1 / √(vv 6 + vv (nt a))) ‖x i - pos a‖ - 1 / √(2 * π * vv 6)) - (∑ a ∈ range 97, ∑ b ∈ range 97, nz a * softCoulomb (1 / √(vv (nt a) + vv (nt b))) ‖pos a - pos b‖ * nz b) / 2 ≤ ∑ i, ∑ i_1 < i, 1 / ‖x i - x i_1‖
  have E (a b):(if a=b then 0 else √(∑k∈range 3,(nx a k-nx b k)^2))=‖pos a-pos b‖:=by
    split_ifs with c
    --> c : a = b  ⊢ 0 = ‖pos a - pos b‖
    · simp [c]
    --> c : ¬a = b  ⊢ √(∑ k ∈ range 3, (nx a k - nx b k) ^ 2) = ‖pos a - pos b‖
    · simp [EuclideanSpace.norm_eq,pos,Fin.sum_univ_three,sum_range_succ]
  simp only [Numerics.shift,Numerics.cloud,E,sofE,pot,mu,coulomb,sum_nucleiOf,sum_sub_distrib,sum_const,card_univ,Fintype.card_fin,nsmul_eq_mul,pos,Nat.cast_ofNat] at O ⊢
  --> O : ∑ x_1, ∑ a ∈ range 97, nz a * softCoulomb (1 / √(vv 6 + vv (nt a))) ‖x x_1 - !₂[nx a 0, nx a 1, nx a 2]‖ - 312 * (1 / √(2 * π * vv 6)) - (∑ a ∈ range 97, ∑ b ∈ range 97, nz a * softCoulomb (1 / √(vv (nt a) + vv (nt b))) ‖!₂[nx a 0, nx a 1, nx a 2] - !₂[nx b 0, nx b 1, nx b 2]‖ * nz b) / 2 ≤ ∑ i, ∑ i_1 < i, 1 / ‖x i - x i_1‖
  --> ⊢ (long)
  linarith
lemma assemble {N} (up nu) (c:ℝ) {v:Space→ℝ} (W:∀i,Weight fun x:Config N=>v (x i)) {ψ:Config N→ℝ} (T:Test ψ) (H:∀ᵐ x:Config N,c+∑i,v (x i) ≤ coulomb nu x+nuclearRepulsion nu) : c*(∫x,ψ x^2)+∑i,((∫x,gradSqOf i ψ x)/2+∫x,v (x i)*ψ x^2) ≤ (molecule N up nu).energy ψ := by
  have F (w) (hw:Weight w):Integrable fun x=>w x*ψ x^2:=by fun_prop
  have A (i):Integrable fun x=>gradSqOf i ψ x/2:=by unfold gradSqOf;/-> ⊢ Integrable (fun x => (∑ k, pd (unitOf i k) ψ x ^ 2) / 2) volume -/ fun_prop
  have B (i) (_:i∈univ):Integrable fun x=>gradSqOf i ψ x/2+v (x i)*ψ x^2:=(A i).add (F _ (W i))
  simp only [←integral_div,←integral_add (A _) (F _ (W _))]
  --> ⊢ (c * ∫ (x : Config N), ψ x ^ 2) + ∑ x, ∫ (a : Config N), gradSqOf x ψ a / 2 + v (a x) * ψ a ^ 2 ≤ (molecule N up nu).energy ψ
  rw [←integral_finset_sum _ B,←integral_const_mul,←integral_add (by fun_prop) (integrable_finset_sum _ B)]
  --> ⊢ ∫ (a : Config N), c * ψ a ^ 2 + ∑ i, (gradSqOf i ψ a / 2 + v (a i) * ψ a ^ 2) ≤ (molecule N up nu).energy ψ
  simp only [Particles.energy,kinetic_eq,molecule,mul_one,Pi.one_apply]
  --> ⊢ … ≤ ∫ (x : Fin N → Space), ∑ x_1, gradSqOf x_1 ψ x / 2 + (coulomb nu x + nuclearRepulsion nu) * ψ x ^ 2
  refine integral_mono_ae ((F _ (.const c)).add (integrable_finset_sum _ B)) ((integrable_finset_sum _ fun i _=>A i).add (by fun_prop)) ?_
  --> ⊢ (fun a => …) ≤ᵐ[volume] fun x => …
  filter_upwards [H] with x h
  --> x : Config N;  h : c + ∑ i, v (x i) ≤ coulomb nu x + nuclearRepulsion nu
  --> ⊢ c * ψ x ^ 2 + ∑ i, (gradSqOf i ψ x / 2 + v (x i) * ψ x ^ 2) ≤ …
  simp only [sum_add_distrib,←sum_mul];/-> ⊢ c * ψ x ^ 2 + (∑ x_1, gradSqOf x_1 ψ x / 2 + (∑ i, v (x i)) * ψ x ^ 2) ≤ … -/ nlinarith [sq_nonneg (ψ x)]
lemma lowerB (h:D.Facts) (g:G.Facts) : low 97 ≤ quantity := by
  unfold quantity;rw [nuc,(regular_molecule _ _ _).le_groundEnergy_iff]
  --> ⊢ AtLeast (molecule 312 156 (nucleiOf 97 nz nx)) (low 97)
  intro ψ T P
  --> ψ : (Fin 312 → Space) → ℝ;  T : Test ψ;  P : (molecule 312 156 (nucleiOf 97 nz nx)).Allowed ψ
  --> ⊢ low 97 * ∫ (x : Fin 312 → Space), ψ x ^ 2 ≤ (molecule 312 156 (nucleiOf 97 nz nx)).energy ψ
  have A:=add_spins (spinB h g T P 0 rfl) (spinB h g T P 1 rfl)
  --> A : ((156 * -cap 1 - ∑ a ∈ range 97, ∑ j ∈ range 10, cost (nt a) j) * ∫ (x : Config 312), ψ x ^ 2) + (156 * -cap 1 - ∑ a ∈ range 97, ∑ j ∈ range 10, cost (nt a) j) * ∫ (x : Config 312), ψ x ^ 2 ≤ ∑ i, ((∫ (x : Config 312), gradSqOf i ψ x) / 2 + ∫ (x : Config 312), pot (x i) * ψ x ^ 2)
  have B:=assemble 156 (nucleiOf 97 nz nx) (Numerics.shift 97) (v:=pot) (fun i=>by unfold pot;fun_prop) T (by rw [ennE];/-> ⊢ ∀ᵐ (x : Config 312), shift 97 + ∑ i, pot (x i) ≤ coulomb (nucleiOf 97 nz nx) x + enn 97 -/ exact potB h)
  --> B : (shift 97 * ∫ (x : Config 312), ψ x ^ 2) + ∑ i, ((∫ (x : Config 312), gradSqOf i ψ x) / 2 + ∫ (x : Config 312), pot (x i) * ψ x ^ 2) ≤ (molecule 312 156 (nucleiOf 97 nz nx)).energy ψ
  unfold low;/-> ⊢ (shift 97 - 312 * cap 1 - 2 * ∑ a ∈ range 97, ∑ j ∈ range 10, cost (nt a) j) * ∫ (x : Fin 312 → Space), ψ x ^ 2 ≤ … -/ linarith
end
end

-- Module U
def U.Facts : Prop :=
  (∀ «p» : ℕ, «p» < (286 : ℕ) → ((Numerics.«ba» «p») > (0 : ℝ))) ∧
  (∀ «i» : ℕ, «i» < (156 : ℕ) → ((Numerics.«gw» «i» «i») > (0 : ℝ))) ∧
  (((Numerics.«upp» (286 : ℕ))) < (-(1769.036 : ℝ))) ∧
  True
section
open MeasureTheory QM Numerics Finset Real
noncomputable section
def bas (p:ℕ) := gto (ba p) !₂[bx p 0,bx p 1,bx p 2] (fun _=>0)
lemma boy (x:ℝ) (h:0≤x) : |boys 0 x|≤1 := by
  have := intervalIntegral.norm_integral_le_of_norm_le_const (a:=0) (b:=1) (C:=1) (f:=fun t:ℝ=>exp (-x*t^2)) (fun t _=>by simp; positivity)
  simpa [boys] using this
lemma rep (p q r s) (a:0<ba p) (b:0<ba q) (c:0<ba r) (d:0<ba s) :
 ((pp p q+pp p q)*(pp r s+pp r s)-pp p s*pp q r-pp p s*pp q r)*(∫y,∫z,(bas p*bas q) y*(bas r*bas s) z/‖y-z‖)/2≤ min (qt p q r s) (|(2*pp p q*pp r s-pp p s*pp q r)*pk p q*pk r s| *pl p q) := by
  have e : (∫y,∫z,(bas p*bas q) y*(bas r*bas s) z/‖y-z‖)=pk p q*pk r s*gg p q r s := by
    simp only [bas,Pi.mul_apply]
    --> ⊢ ∫ (y : Space) (z : Space), gto (ba p) !₂[bx p 0, bx p 1, bx p 2] (fun x => 0) y * gto (ba q) !₂[bx q 0, bx q 1, bx q 2] (fun x => 0) y * (gto (ba r) !₂[bx r 0, bx r 1, bx r 2] (fun x => 0) z * gto (ba s) !₂[bx s 0, bx s 1, bx s 2] (fun x => 0) z) / ‖y - z‖ = pk p q * pk r s * gg p q r s
    rw [gto_repulsion (add_pos a b) (add_pos c d)]
    simp [hermiteSum,hermiteCoulomb_zero,productCentre,pk,gg,pc,sum_range_succ,prod_range_succ]
    generalize boys _ _=B
    --> B : ℝ  ⊢ (long)
    field_simp
  have g : |gg p q r s|≤pl p q := by
    unfold gg pl
    --> ⊢ |2 * π ^ 2 * √(π / (ba p + ba q + (ba r + ba s))) * boys 0 ((ba p + ba q) * (ba r + ba s) / (ba p + ba q + (ba r + ba s)) * ∑ k ∈ range 3, (pc p q k - pc r s k) ^ 2)| ≤ 2 * π ^ 2 * √(π / (ba p + ba q))
    rw [abs_mul,abs_of_nonneg (by positivity)]
    --> ⊢ … * |…| ≤ 2 * π ^ 2 * √(π / (ba p + ba q))
    refine (mul_le_of_le_one_right (by positivity) (boy _ (by positivity))).trans ?_
    --> ⊢ 2 * π ^ 2 * √(π / (ba p + ba q + (ba r + ba s))) ≤ 2 * π ^ 2 * √(π / (ba p + ba q))
    gcongr _*√(_/?_)
    --> ⊢ ba p + ba q ≤ ba p + ba q + (ba r + ba s)
    linarith
  have F {a b c:ℝ} (x:a ≤ b) (y:a ≤ c):a ≤ min (if b*10000000<1 then b else c) b:=by split_ifs <;> simp [*]
  rw [e];simp only [qt];apply F
  --> ⊢ … * (pk p q * pk r s * gg p q r s) / 2 ≤ … * pl p q
  · refine le_trans ?_ (mul_le_mul_of_nonneg_left g (abs_nonneg _))
    --> ⊢ … ≤ … * |gg p q r s|
    rw [←abs_mul];/-> ⊢ … ≤ |… * gg p q r s| -/ exact le_trans (le_of_eq (by ring)) (le_abs_self _)
  --> ⊢ … * (pk p q * pk r s * gg p q r s) / 2 ≤ … * gg p q r s
  · apply le_of_eq;/-> ⊢ ((pp p q + pp p q) * (pp r s + pp r s) - pp p s * pp q r - pp p s * pp q r) * (pk p q * pk r s * gg p q r s) / 2 = (2 * pp p q * pp r s - pp p s * pp q r) * pk p q * pk r s * gg p q r s -/ ring
lemma oneh (p q) (a:0<ba p) (b:0<ba q) : form₁ (fun y=> -((nucleiOf 97 nz nx).map fun n=>n.1/‖y-n.2‖).sum) (bas p) (bas q)=hh p q := by
  have e (c) : ∫y,1/‖y-pos c‖*(bas p y*bas q y)=2*π*pk p q*boys 0 ((ba p+ba q)*∑k∈range 3,(pc p q k-nx c k)^2) := by
    unfold bas
    --> ⊢ ∫ (y : Space), 1 / ‖y - pos c‖ * (gto (ba p) !₂[bx p 0, bx p 1, bx p 2] (fun x => 0) y * gto (ba q) !₂[bx q 0, bx q 1, bx q 2] (fun x => 0) y) = …
    rw [gto_coulomb (add_pos a b)]
    --> ⊢ (2 * π / (ba p + ba q) * hermiteSum (ba p) !₂[bx p 0, bx p 1, bx p 2] (fun x => 0) (ba q) !₂[bx q 0, bx q 1, bx q 2] (fun x => 0) fun t => hermiteCoulomb 0 (ba p + ba q) t (productCentre (ba p) !₂[bx p 0, bx p 1, bx p 2] (ba q) !₂[bx q 0, bx q 1, bx q 2] - pos c)) = …
    simp [hermiteSum,hermiteCoulomb_zero,productCentre,pk,pos,pc,sum_range_succ,prod_range_succ]
    ring
  simp only [sum_nucleiOf]
  --> ⊢ form₁ (fun y => -∑ x ∈ range 97, nz x / ‖y - !₂[nx x 0, nx x 1, nx x 2]‖) (bas p) (bas q) = hh p q
  rw [form₁_eq (by fun_prop) (by unfold bas;fun_prop (disch:=assumption)) (by unfold bas;fun_prop (disch:=assumption)),hh,sub_eq_add_neg]
  refine congrArg₂ _ ?_ ?_
  --> ⊢ ∑ k, (∫ (x : Space), pd (unit k) (bas p) x * pd (unit k) (bas q) x) / 2 = ∑ k ∈ range 3, (∏ j ∈ range 3, if j = k then qm_slopes (ba p) (bx p j) 0 (ba q) (bx q j) 0 else qm_overlap (ba p) (bx p j) 0 (ba q) (bx q j) 0) / 2
  · simp only [bas,gto_slopes (add_pos a b)]
    --> ⊢ ∑ x, (∏ x_1, if x_1 = x then qm_slopes (ba p) (![bx p 0, bx p 1, bx p 2] x_1) 0 (ba q) (![bx q 0, bx q 1, bx q 2] x_1) 0 else qm_overlap (ba p) (![bx p 0, bx p 1, bx p 2] x_1) 0 (ba q) (![bx q 0, bx q 1, bx q 2] x_1) 0) / 2 = …
    simp [Fin.sum_univ_three,Fin.prod_univ_three,sum_range_succ,prod_range_succ]
  --> ⊢ ∫ (x : Space), (-∑ x_1 ∈ range 97, nz x_1 / ‖x - !₂[nx x_1 0, nx x_1 1, nx x_1 2]‖) * (bas p x * bas q x) = -∑ a ∈ range 97, nz a * (2 * π * pk p q * boys 0 ((ba p + ba q) * ∑ k ∈ range 3, (pc p q k - nx a k) ^ 2))
  · simp only [←e,←integral_const_mul]
    --> ⊢ … = -∑ x ∈ range 97, ∫ (a : Space), nz x * (1 / ‖a - pos x‖ * (bas p a * bas q a))
    rw [←integral_finset_sum _ (fun _ _=>by unfold bas;fun_prop (disch:=assumption)),←integral_neg]
    --> ⊢ … = ∫ (a : Space), -∑ i ∈ range 97, nz i * (1 / ‖a - pos i‖ * (bas p a * bas q a))
    congr 1;ext y
    --> y : Space
    --> ⊢ (-∑ x ∈ range 97, nz x / ‖y - !₂[nx x 0, nx x 1, nx x 2]‖) * (bas p y * bas q y) = -∑ i ∈ range 97, nz i * (1 / ‖y - pos i‖ * (bas p y * bas q y))
    rw [neg_mul,sum_mul,neg_inj]
    --> ⊢ ∑ i ∈ range 97, nz i / ‖y - !₂[nx i 0, nx i 1, nx i 2]‖ * (bas p y * bas q y) = …
    exact sum_congr rfl fun _ _=>by unfold pos;/-> x✝ : x✝¹ ∈ range 97  ⊢ nz x✝¹ / ‖y - !₂[nx x✝¹ 0, nx x✝¹ 1, nx x✝¹ 2]‖ * (bas p y * bas q y) = nz x✝¹ * (1 / ‖y - !₂[nx x✝¹ 0, nx x✝¹ 1, nx x✝¹ 2]‖ * (bas p y * bas q y)) -/ ring
lemma upper (h:U.Facts) : quantity< -1769.036 := by
  obtain ⟨a,b,c,_⟩:=h
  --> a : ∀ p < 286, ba p > 0;  b : ∀ i < 156, gw i i > 0;  c : upp 286 < -1769.036;  right✝ : True
  try simp only [mem_range] at a b
  have t : ∀p<286,Trial (bas p) := fun p hp=>by have :0<ba p:=a p hp;unfold bas;/-> p : ℕ;  hp : p < 286  ⊢ Trial (gto (ba p) !₂[bx p 0, bx p 1, bx p 2] fun x => 0) -/ fun_prop (disch:=assumption)
  have o : Orbitals 156 (combine 286 bas gu) := orbitals_of_gramSchmidt t ss cc gw
    (fun p hp q hq=>by unfold bas;rw [gto_overlap (add_pos (a p hp) (a q hq))];/-> p : ℕ;  hp : p < 286;  q : ℕ;  hq : q < 286  ⊢ ∏ k, qm_overlap (ba p) (!₂[bx p 0, bx p 1, bx p 2].ofLp k) 0 (ba q) (!₂[bx q 0, bx q 1, bx q 2].ofLp k) 0 = ss p q -/ simp [ss,Fin.prod_univ_three,prod_range_succ])
    (fun j _ i _=>by rw [gw];/-> j : ℕ;  x✝¹ : j < 156;  i : ℕ;  x✝ : i ≤ j  ⊢ ∑ p ∈ range 286, cc j p * sc i p - ∑ k ∈ range i, gw k j * gw k i / gw k k = ∑ p ∈ range 286, cc j p * ∑ q ∈ range 286, ss p q * cc i q - ∑ k ∈ range i, gw k j * gw k i / gw k k -/ try simp only [sc,sum_attach (range i) (fun k=>gw k j*gw k i/gw k k)])
    (fun i p=>by rw [gu];try simp only [sum_attach (range i) (fun k=>gw k i/√(gw k k)*gu k p)]) b
  obtain ⟨x,y,z⟩:=occupy_spec (N:=312) o o rfl
  --> x : Trial (occupy 312 156 (combine 286 bas gu) (combine 286 bas gu))
  --> y : Pauli 156 (occupy 312 156 (combine 286 bas gu) (combine 286 bas gu))
  --> z : ∫ (x : Config 312), occupy 312 156 (combine 286 bas gu) (combine 286 bas gu) x ^ 2 = 1
  unfold quantity;rw [nuc]
  --> ⊢ (molecule 312 156 (nucleiOf 97 nz nx)).groundEnergy < -1769.036
  apply (regular_molecule _ _ _).groundEnergy_lt ((smoothable_pauli 156).admits x y)
  --> ⊢ ….energy (occupy 312 156 (combine 286 bas gu) (combine 286 bas gu)) < -1769.036 * ∫ (x : Config 312), occupy 312 156 (combine 286 bas gu) (combine 286 bas gu) x ^ 2
  rw [z,mul_one,←form_self,(elements_molecule 312 156 _).density (P:=pp) (Q:=pp) t o o rfl (fun _ _=>rfl) (fun _ _=>rfl),ennE]
  --> ⊢ enn 97 + ∑ p ∈ range 286, ∑ q ∈ range 286, (pp p q + pp p q) * form₁ (fun y => -(List.map (fun n => n.1 / ‖y - n.2‖) (nucleiOf 97 nz nx)).sum) (bas p) (bas q) + (∑ p ∈ range 286, ∑ q ∈ range 286, ∑ r ∈ range 286, ∑ s ∈ range 286, ((pp p q + pp p q) * (pp r s + pp r s) - pp p s * pp q r - pp p s * pp q r) * ∫ (y : Space) (z : Space), (bas p * bas q) y * (bas r * bas s) z / ‖y - z‖) / 2 < -1769.036
  refine lt_of_le_of_lt ?_ c
  --> ⊢ … ≤ upp 286
  unfold upp
  --> ⊢ … ≤ enn 97 + ∑ p ∈ range 286, ∑ q ∈ range 286, (pp p q + pp p q) * hh p q + ∑ p ∈ range 286, ∑ q ∈ range 286, prs p q
  refine add_le_add (add_le_add le_rfl ?_) ?_
  --> ⊢ ∑ p ∈ range 286, ∑ q ∈ range 286, (pp p q + pp p q) * form₁ (fun y => -(List.map (fun n => n.1 / ‖y - n.2‖) (nucleiOf 97 nz nx)).sum) (bas p) (bas q) ≤ ∑ p ∈ range 286, ∑ q ∈ range 286, (pp p q + pp p q) * hh p q
  · exact sum_le_sum fun p hp=>sum_le_sum fun q hq=>by rw [oneh p q (a _ (mem_range.1 hp)) (a _ (mem_range.1 hq))]
  --> ⊢ (∑ p ∈ range 286, ∑ q ∈ range 286, ∑ r ∈ range 286, ∑ s ∈ range 286, ((pp p q + pp p q) * (pp r s + pp r s) - pp p s * pp q r - pp p s * pp q r) * ∫ (y : Space) (z : Space), (bas p * bas q) y * (bas r * bas s) z / ‖y - z‖) / 2 ≤ ∑ p ∈ range 286, ∑ q ∈ range 286, prs p q
  · simp only [sum_div]
    --> ⊢ ∑ x ∈ range 286, ∑ x_1 ∈ range 286, ∑ x_2 ∈ range 286, ∑ i ∈ range 286, (((pp x x_1 + pp x x_1) * (pp x_2 i + pp x_2 i) - pp x i * pp x_1 x_2 - pp x i * pp x_1 x_2) * ∫ (y : Space) (z : Space), (bas x * bas x_1) y * (bas x_2 * bas i) z / ‖y - z‖) / 2 ≤ …
    refine sum_le_sum fun p hp=>sum_le_sum fun q hq=>?_
    --> p : ℕ;  hp : p ∈ range 286;  q : ℕ;  hq : q ∈ range 286
    --> ⊢ ∑ x ∈ range 286, ∑ i ∈ range 286, (((pp p q + pp p q) * (pp x i + pp x i) - pp p i * pp q x - pp p i * pp q x) * ∫ (y : Space) (z : Space), (bas p * bas q) y * (bas x * bas i) z / ‖y - z‖) / 2 ≤ prs p q
    have R (r) (hr:r∈range 286) (s) (hs:s∈range 286):=rep p q r s (a _ (mem_range.1 hp)) (a _ (mem_range.1 hq)) (a _ (mem_range.1 hr)) (a _ (mem_range.1 hs))
    --> R : ∀ r ∈ range 286, ∀ s ∈ range 286, (((pp p q + pp p q) * (pp r s + pp r s) - pp p s * pp q r - pp p s * pp q r) * ∫ (y : Space) (z : Space), (bas p * bas q) y * (bas r * bas s) z / ‖y - z‖) / 2 ≤ min (qt p q r s) (|(2 * pp p q * pp r s - pp p s * pp q r) * pk p q * pk r s| * pl p q)
    simp only [prs];split_ifs
    --> h✝ : (∑ r ∈ range 286, (2 * |pp p q| * e1 r r + |pp q r| * e1 p r) * (|pk p q| * pl p q)) * 10000 < 1
    --> ⊢ … ≤ ∑ r ∈ range 286, (2 * |pp p q| * e1 r r + |pp q r| * e1 p r) * (|pk p q| * pl p q)
    · simp only [e1,mul_sum,←sum_add_distrib,sum_mul]
      --> ⊢ … ≤ ∑ x ∈ range 286, ∑ i ∈ range 286, (2 * |pp p q| * (|pp x i| * |pk x i|) + |pp q x| * (|pp p i| * |pk x i|)) * (|pk p q| * pl p q)
      refine sum_le_sum fun r hr=>sum_le_sum fun s hs=>(le_min_iff.1 (R r hr s hs)).2.trans ?_
      --> r : ℕ;  hr : r ∈ range 286;  s : ℕ;  hs : s ∈ range 286
      --> ⊢ |(2 * pp p q * pp r s - pp p s * pp q r) * pk p q * pk r s| * pl p q ≤ (2 * |pp p q| * (|pp r s| * |pk r s|) + |pp q r| * (|pp p s| * |pk r s|)) * (|pk p q| * pl p q)
      have K:0 ≤ |pk p q| * |pk r s| *pl p q:=by unfold pl;/-> ⊢ 0 ≤ |pk p q| * |pk r s| * (2 * π ^ 2 * √(π / (ba p + ba q))) -/ positivity
      have A:=mul_le_mul_of_nonneg_right (abs_sub (2*pp p q*pp r s) (pp p s*pp q r)) K
      --> A : |2 * pp p q * pp r s - pp p s * pp q r| * (|pk p q| * |pk r s| * pl p q) ≤ (|2 * pp p q * pp r s| + |pp p s * pp q r|) * (|pk p q| * |pk r s| * pl p q)
      simp only [abs_mul,abs_two] at A ⊢;/-> A : … ≤ (2 * |pp p q| * |pp r s| + |pp p s| * |pp q r|) * (|pk p q| * |pk r s| * pl p q)  ⊢ |2 * pp p q * pp r s - pp p s * pp q r| * |pk p q| * |pk r s| * pl p q ≤ … -/ linarith only [A]
    --> h✝ : ¬(∑ r ∈ range 286, (2 * |pp p q| * e1 r r + |pp q r| * e1 p r) * (|pk p q| * pl p q)) * 10000 < 1
    --> ⊢ … ≤ ∑ r ∈ range 286, ∑ s ∈ range 286, qt p q r s
    · exact sum_le_sum fun r hr=>sum_le_sum fun s hs=>(le_min_iff.1 (R r hr s hs)).1
end
end

-- Module Main
def Main.Facts : Prop :=
  ((-(2609.218 : ℝ)) ≤ ((Numerics.«low» (97 : ℕ)))) ∧
  True
theorem Facts.D (h : _root_.Facts) : D.Facts :=
  ⟨h.1, h.2.1, h.2.2.1, h.2.2.2.1, trivial⟩
theorem Facts.G (h : _root_.Facts) : G.Facts :=
  ⟨h.2.2.2.2.1, trivial⟩
theorem Facts.U (h : _root_.Facts) : U.Facts :=
  ⟨h.2.2.2.2.2.1, h.2.2.2.2.2.2.1, h.2.2.2.2.2.2.2.1, trivial⟩
theorem Facts.Main (h : _root_.Facts) : Main.Facts :=
  ⟨h.2.2.2.2.2.2.2.2.1, trivial⟩
section
theorem main : Facts → Claim (-2609.218) ∧ ¬Claim (-1769.036) :=
  fun h=>⟨le_trans h.Main.1 (lowerB h.D h.G),not_le.2 (upper h.U)⟩
end
```
